# Response to a local potential of BeH₂: bounds proved in Lean

## Problem

I want rigorous lower and upper bounds on the static response of beryllium hydride (BeH₂) to a weak Gaussian potential, in inverse hartree. It is 2 Σₙ ⟨n|V|0⟩² / (Eₙ − E₀), where V is the sum over the electrons of exp(−0.1 r²), and r is the distance in bohr from the nucleus at (0, 0, -2.507). The sum runs over all the excited states and the continuum. The Hamiltonian is the nonrelativistic Coulomb one, with fixed point nuclei. The Lean file below gives their positions in bohr.

## Result

The exact value is between 0 and 3.324576.

## The claim in Lean 4

```lean
import Mathlib

open MeasureTheory

abbrev Space := EuclideanSpace ℝ (Fin 3)

/-- `N` quantum particles: their masses, their potential energy, and a condition on their wave function. -/
structure Particles (N : ℕ) where
  mass : Fin N → ℝ
  potential : (Fin N → Space) → ℝ
  Allowed : ((Fin N → Space) → ℝ) → Prop

def Particles.IsState {N : ℕ} (S : Particles N) (ψ : (Fin N → Space) → ℝ) : Prop :=
  ContDiff ℝ (⊤ : ℕ∞) ψ ∧ HasCompactSupport ψ ∧ S.Allowed ψ ∧ ∫ x, ψ x ^ 2 = 1

noncomputable def kinetic {N : ℕ} (mass : Fin N → ℝ) (ψ : (Fin N → Space) → ℝ)
    (x : Fin N → Space) : ℝ :=
  ∑ i, ∑ k, fderiv ℝ ψ x (Pi.single i (EuclideanSpace.single k 1)) ^ 2 / (2 * mass i)

noncomputable def Particles.energy {N : ℕ} (S : Particles N) (ψ : (Fin N → Space) → ℝ) : ℝ :=
  ∫ x, (kinetic S.mass ψ x + S.potential x * ψ x ^ 2)

noncomputable def Particles.groundEnergy {N : ℕ} (S : Particles N) : ℝ :=
  sInf (S.energy '' {ψ | S.IsState ψ})

/-- The Pauli principle for electrons, of which the first `up` have spin up and the rest spin down. -/
def Pauli {N : ℕ} (up : ℕ) (ψ : (Fin N → Space) → ℝ) : Prop :=
  ∀ i j : Fin N, i ≠ j → (i.val < up ↔ j.val < up) → ∀ x, ψ (x ∘ Equiv.swap i j) = -ψ x

/-- The Coulomb energy of electrons at `x`, among nuclei given as (charge, position). -/
noncomputable def coulomb {N : ℕ} (nuclei : List (ℝ × Space)) (x : Fin N → Space) : ℝ :=
  ∑ i, ((∑ j ∈ Finset.Iio i, 1 / ‖x i - x j‖) - (nuclei.map fun n => n.1 / ‖x i - n.2‖).sum)

/-- The Coulomb repulsion of the nuclei, with each pair counted once. -/
noncomputable def nuclearRepulsion : List (ℝ × Space) → ℝ
  | [] => 0
  | n :: rest => (rest.map fun m => n.1 * m.1 / ‖n.2 - m.2‖).sum + nuclearRepulsion rest

/-- `N` electrons, `up` of them with spin up, among fixed nuclei. -/
noncomputable def molecule (N up : ℕ) (nuclei : List (ℝ × Space)) : Particles N where
  mass _ := 1
  potential x := coulomb nuclei x + nuclearRepulsion nuclei
  Allowed := Pauli up

/-- The same particles, with a further condition on their wave function. -/
def Particles.restrict {N : ℕ} (S : Particles N) (P : ((Fin N → Space) → ℝ) → Prop) : Particles N :=
  { S with Allowed := fun ψ => S.Allowed ψ ∧ P ψ }

/-- The same particles, with `V` added to their potential energy. -/
def Particles.perturb {N : ℕ} (S : Particles N) (V : (Fin N → Space) → ℝ) : Particles N :=
  { S with potential := fun x => S.potential x + V x }

/-- The energy levels, by the min-max principle. They are counted from 0, with multiplicity. -/
noncomputable def Particles.level {N : ℕ} (S : Particles N) (k : ℕ) : ℝ :=
  sInf {E | ∃ ψ : Fin (k + 1) → (Fin N → Space) → ℝ, ∀ c : Fin (k + 1) → ℝ, ∑ a, c a ^ 2 = 1 →
    S.IsState (∑ a, c a • ψ a) ∧ S.energy (∑ a, c a • ψ a) ≤ E}

noncomputable def mean {N : ℕ} (f ψ : (Fin N → Space) → ℝ) : ℝ :=
  ∫ x, f x * ψ x ^ 2

/-- The value of `A` in the ground state, or its least value if there are several: the lower limit of
`A ψ` as the energy of `ψ` tends to the lowest. -/
noncomputable def Particles.groundValue {N : ℕ} (S : Particles N) (A : ((Fin N → Space) → ℝ) → ℝ) : ℝ :=
  sSup {a | ∃ ε > 0, ∀ ψ, S.IsState ψ → S.energy ψ ≤ S.groundEnergy + ε → a ≤ A ψ}

/-- The squared overlap of `g` with the ground state. -/
noncomputable def Particles.groundWeight {N : ℕ} (S : Particles N) (g : (Fin N → Space) → ℝ) : ℝ :=
  S.groundValue fun ψ => (∫ x, g x * ψ x) ^ 2

/-- The sum of `⟨n|f|0⟩² / (Eₙ - E₀ + s)` over the excited states and the continuum, by its variational
principle, for a unique ground state and positive denominators. -/
noncomputable def Particles.sumOverStates {N : ℕ} (S : Particles N) (f : (Fin N → Space) → ℝ)
    (s : ℝ) : ℝ :=
  sSup ((fun φ => S.groundWeight (f * φ) / (S.energy φ - S.groundEnergy + s)) ''
    {φ | S.IsState φ ∧ S.groundWeight φ = 0})

noncomputable def nuclei : List (ℝ × Space) :=
  [(1, !₂[0, 0, -2.507]), (4, !₂[0, 0, 0]), (1, !₂[0, 0, 2.507])]

noncomputable def probe (x : Fin 6 → Space) : ℝ :=
  ∑ i, Real.exp (-0.1 * ‖x i - !₂[0, 0, -2.507]‖ ^ 2)

noncomputable def quantity : ℝ :=
  2 * (molecule 6 3 nuclei).sumOverStates probe 0

def Claim (bound : ℝ) : Prop :=
  bound ≤ quantity
```

## Numerical facts

These assertions were checked in ball arithmetic. The proof assumes them, as the proposition `Facts` about exact real numbers, with their definitions in the namespace `Numerics`. A body of `...` stands for an array in the certificate.

```python
# Left out here: 101 repetitive lines, which define qm_gauss_derivative, qm_gauss_coefficient, qm_boys_down, qm_hermite_coulomb, qm_expansion, qm_product, qm_overlap, qm_slopes, qm_triple, qm_avg_inv, qm_avg_inv_sq, qm_avg_sq_div and more.

def momk(k: Nat, j: Nat, h: Real, P: Real, u: Real, v: Real) -> Real:
    return v if k == 0 else momk(k - 1, j + 1, h, P, v, P * v + j * h * u)
def mom(n: Nat, h: Real, P: Real) -> Real:
    return momk(n, 0, h, P, 0, 1)
@table(40)
def dm(n: Nat) -> Real:
    return mom(n, 1, 0)
def kf(a: Real, A: Real, b: Real, B: Real) -> Real:
    return exp(-(a * b / (a + b)) * (A - B) ** 2)
def cen(a: Real, A: Real, b: Real, B: Real) -> Real:
    return (a * A + b * B) / (a + b)
def dim(i: Nat) -> Nat: ...
def sad(s: Nat) -> Real: ...
def sc(s: Nat) -> Nat: ...
def ps(p: Nat) -> Nat: ...
def pw(p: Nat, k: Nat) -> Nat: ...
NS = dim(0)
NP = dim(1)
NM = dim(2)
def cz(c: Nat) -> Real:
    return -2.507 if c == 0 else 0 if c == 1 else 2.507
@table(NS)
def sa(s: Nat) -> Real:
    return max(sad(s), 0.0001)
@table(NS)
def sz(s: Nat) -> Real:
    return cz(sc(s))
def oof(i: Nat) -> Nat: ...
def oln(i: Nat) -> Nat: ...
def oco(i: Nat, t: Nat) -> Real: ...

def lowc(c: Real, a: Real, r: Real, R: Real) -> Real:
    return min(c * exp(-a * r ** 2), c * exp(-a * R ** 2)) if r < R else c if a == 0 else min(c * exp(-a * r ** 2), 0)
def gn(y: Nat) -> Nat: ...
def gc(y: Nat, k: Nat) -> Real: ...
def gad(y: Nat, k: Nat) -> Real: ...
def par(i: Nat) -> Real: ...
def meshd(i: Nat) -> Real: ...
def ga(y: Nat, k: Nat) -> Real:
    return abs(gad(y, k))
def lows(s: Real, y: Nat, r: Real, R: Real) -> Real:
    return sum(lowc(s * gc(y, k), ga(y, k), r, R) for k in range(gn(y)))
NC = dim(3)
def mesh(i: Nat) -> Real:
    return 0 if i == NC + 1 else abs(meshd(i // 1024) + (meshd(i // 1024 + 1) - meshd(i // 1024)) * (i % 1024) / 1024)
eta = par(0)
shift = par(1)
def rinv(r: Real, R: Real) -> Real:
    return 1 / R if r < R else 0
def cellA(r: Real, R: Real) -> Real:
    return lows(1, 0, r, R) + lows(-1, 1, r, R) - (0 if r < R and R <= eta else 1 / r - eta * rinv(r, R) ** 2 if 0 < r else lows(1, 0, r, R) + lows(-1, 1, r, R) + 1)
def cellB(r: Real, R: Real) -> Real:
    l = lows(1, 2, r, R)
    return min(l, l * (rinv(r, R) + shift + lows(-1, 0, r, R)) - 1)
assert mesh(0) == 0 and 0 <= eta
assert all(0 <= gc(0, k) for k in range(gn(0)))
assert all(0 <= cellA(mesh(i), mesh(i + 1)) and 0 < cellB(mesh(i), mesh(i + 1)) for i in range(NC + 1))

def ta(z: Nat, a: Nat) -> Real: ...
def ka(z: Nat, a: Nat) -> Real: ...
def tt(z: Nat) -> Real: ...
def rn(z: Nat, a: Nat, l: Nat) -> Nat: ...
def rr(z: Nat, a: Nat, l: Nat, i: Nat) -> Real: ...
def rg(z: Nat, a: Nat, l: Nat, i: Nat) -> Real: ...
def nnod(z: Nat, a: Nat, l: Nat) -> Nat: ...
def nod(z: Nat, a: Nat, l: Nat, j: Nat) -> Nat: ...
def chg(a: Nat) -> Real:
    return 4 if a == 1 else 1
def tv(z: Nat, a: Nat) -> Real:
    return tt(z) if a == 0 else 0
def vlow(z: Nat, a: Nat, r: Real, R: Real) -> Real:
    return ka(z, a) + lows(chg(a), 1, r, R) + lowc(tv(z, a), 0.1, r, R)
def rcell(t: Real, L: Real, r: Real, R: Real, g: Real, h: Real, v: Real) -> Real:
    s = (h - g) / (R - r)
    return t * L + 2 * min(r ** 2 * v, R ** 2 * v) - t * max(g + g ** 2 + r * s, h + h ** 2 + R * s)
def rg0(z: Nat, a: Nat, l: Nat, i: Nat) -> Real:
    return rg(z, a, l, i) + sum(real(2048) if nod(z, a, l, j) == i else 0 for j in range(nnod(z, a, l)))
assert all(0 < ta(z, a) and nnod(z, a, 7) == 0 and all(rr(z, a, l, 0) == 0 and 0 <= rg(z, a, l, rn(z, a, l)) and 0 <= vlow(z, a, rr(z, a, l, rn(z, a, l)), 0) and all(rr(z, a, l, i) < rr(z, a, l, i + 1) and 0 <= rcell(ta(z, a), real(l) * (real(l) + 1), rr(z, a, l, i), rr(z, a, l, i + 1), rg0(z, a, l, i), rg(z, a, l, i + 1), vlow(z, a, rr(z, a, l, i), rr(z, a, l, i + 1))) for i in range(rn(z, a, l))) for l in range(8)) for z in range(3) for a in range(3))
@table(3, 3)
def fn(z: Nat, a: Nat) -> Nat:
    return sum((2 * l + 1) * nnod(z, a, l) for l in range(7))

def pn(y: Nat) -> Nat:
    return 1 if y == 0 or y == 4 else gn(1)
def pc(y: Nat, k: Nat) -> Real:
    return 1 if y == 0 or y == 4 else gc(1, k)
def pa(y: Nat, k: Nat) -> Real:
    return 0 if y == 0 else 0.1 if y == 4 else ga(1, k)
def pz(y: Nat) -> Real:
    return cz(0) if y == 4 else cz(y - 1)
def kf0(a: Real, A: Real, b: Real, B: Real) -> Real:
    return 1 if a + b == 0 else kf(a, A, b, B)
@table(5, 5, gn(1), gn(1))
def qa(y: Nat, w: Nat, k: Nat, l: Nat) -> Real:
    return pa(y, k) + pa(w, l)
@table(5, 5, gn(1), gn(1))
def qz(y: Nat, w: Nat, k: Nat, l: Nat) -> Real:
    return 0 if qa(y, w, k, l) == 0 else cen(pa(y, k), pz(y), pa(w, l), pz(w))
@table(5, 5, gn(1), gn(1))
def qc(y: Nat, w: Nat, k: Nat, l: Nat) -> Real:
    return pc(y, k) * pc(w, l) * kf0(pa(y, k), pz(y), pa(w, l), pz(w))
def mterm(a: Real, A: Real, b: Real, B: Real, n: Nat, j: Nat) -> Real:
    p = a + b
    h = 1 / (2 * p)
    u = pi / p
    return kf(a, A, b, B) * (u * sqrt(u) * h ** n * mom(j, h, cen(a, A, b, B)))
def M0(y: Nat, w: Nat, s: Nat, t: Nat, n: Nat, j: Nat) -> Real:
    a = sa(s) + sa(t)
    A = cen(sa(s), sz(s), sa(t), sz(t))
    return kf(sa(s), sz(s), sa(t), sz(t)) * sum(qc(y, w, k, l) * mterm(a, A, qa(y, w, k, l), qz(y, w, k, l), n, j) for k in range(pn(y)) for l in range(pn(w)))
def mcf(a: Real, A: Real, y: Nat, w: Nat, k: Nat, l: Nat) -> Real:
    return qc(y, w, k, l) * (kf(a, A, qa(y, w, k, l), qz(y, w, k, l)) * (pi / (a + qa(y, w, k, l)) * sqrt(pi / (a + qa(y, w, k, l)))))
def mdec(e: Nat, k: Nat) -> Nat: ...
def menc(s: Nat, t: Nat, y: Nat, w: Nat) -> Nat: ...
@table(dim(19))
def mea(e: Nat) -> Real:
    return sa(mdec(e, 0)) + sa(mdec(e, 1))
@table(dim(19))
def meA(e: Nat) -> Real:
    return cen(sa(mdec(e, 0)), sz(mdec(e, 0)), sa(mdec(e, 1)), sz(mdec(e, 1)))
@table(dim(19), gn(1), gn(1))
def mct(e: Nat, k: Nat, l: Nat) -> Real:
    return mcf(mea(e), meA(e), mdec(e, 2), mdec(e, 3), k, l)
def mfast(a: Real, aA: Real, b: Real, B: Real, n: Nat, j: Nat) -> Real:
    h = 1 / (2 * (a + b))
    return h ** n if j == 0 else mom(j, h, (aA + b * B) * (h + h)) * h ** n
def M2(e: Nat, y: Nat, w: Nat, n: Nat, j: Nat) -> Real:
    aA = mea(e) * meA(e)
    return sum(mct(e, k, l) * mfast(mea(e), aA, qa(y, w, k, l), qz(y, w, k, l), n, j) for k in range(pn(y)) for l in range(pn(w)))
def M3(y: Nat, w: Nat, s: Nat, t: Nat, n: Nat, j: Nat) -> Real:
    e = menc(s, t, y, w)
    return kf(sa(s), sz(s), sa(t), sz(t)) * M2(e, y, w, n, j) if mdec(e, 0) == s and mdec(e, 1) == t and mdec(e, 2) == y and mdec(e, 3) == w else M0(y, w, s, t, n, j)
def sdeg(s: Nat) -> Nat: ...
def mok(y: Nat, w: Nat, s: Nat, t: Nat, n: Nat, j: Nat) -> Nat:
    return 1 if y <= w and s <= t and 2 * n + j <= sdeg(s) + sdeg(t) + (4 if w == 0 else 2 if y == 0 else 0) and (y == 0 or dim(4) <= s) else 0
@table(NS, NS, 5, 5, 9, 17)
def Mt(s: Nat, t: Nat, y: Nat, w: Nat, n: Nat, j: Nat) -> Real:
    return M3(y, w, s, t, n, j) if mok(y, w, s, t, n, j) == 1 else 0
def M1(y: Nat, w: Nat, s: Nat, t: Nat, n: Nat, j: Nat) -> Real:
    return Mt(s, t, y, w, n, j) if mok(y, w, s, t, n, j) == 1 else M0(y, w, s, t, n, j)
@table(20, 20)
def dm2(i: Nat, j: Nat) -> Real:
    return dm(i) * dm(j)
def AI(y: Nat, w: Nat, s: Nat, t: Nat, i: Nat, j: Nat, k: Nat) -> Real:
    return dm2(i, j) * M1(min(y, w), max(y, w), min(s, t), max(s, t), i // 2 + j // 2, k)
def sig(z: Nat) -> Real: ...
def kap(z: Nat) -> Real:
    return sum(ka(z, a) for a in range(3)) + sig(z)
def ot(z: Nat, o: Nat) -> Real:
    return 0 if o == 0 else sum(ta(z, a) for a in range(3)) if o == 4 else ta(z, o - 1)
def oc(z: Nat, o: Nat, y: Nat) -> Real:
    return (1 if y == 0 else 0) if o == 0 else (kap(z) if y == 0 else tt(z) if y == 4 else chg(y - 1)) if o == 4 else (ka(z, o - 1) if y == 0 else tv(z, o - 1) if y == 4 else chg(y - 1) if y == o else 0)
def lcf(a: Real, A: Real, i: Nat, j: Nat, k: Nat, t: Nat) -> Real:
    return 4 * a ** 2 * A ** 2 - a * (4 * (real(i) + j + k) + 6) if t == 0 else real(i * (i - 1)) if t == 5 else real(j * (j - 1)) if t == 6 else real(k * (k - 1)) if t == 7 else 4 * a * A * k if t == 11 else -8 * a ** 2 * A if t == 12 else 0 if t < 5 else 4 * a ** 2
@table(3, 5, NP, 13)
def ec(z: Nat, o: Nat, p: Nat, t: Nat) -> Real:
    return (oc(z, o, t) if t < 5 else 0) - ot(z, o) / 2 * lcf(sa(ps(p)), sz(ps(p)), pw(p, 0), pw(p, 1), pw(p, 2), t)
def ey(t: Nat) -> Nat:
    return t if t < 5 else 0
def ew(i: Nat, k: Nat, t: Nat) -> Nat:
    return (i if i < 2 else i - 2) if t == 5 + k else i + 2 if t == 8 + k else i - 1 if k == 2 and t == 11 else i + 1 if k == 2 and t == 12 else i
def eN(o: Nat) -> Nat:
    return 1 if o == 0 else 13
def OO(z: Nat, o: Nat, p: Nat, u: Nat, q: Nat) -> Real:
    return sum(0 if ec(z, o, p, s) == 0 else ec(z, o, p, s) * sum(0 if ec(z, u, q, t) == 0 else ec(z, u, q, t) * AI(ey(s), ey(t), ps(p), ps(q), ew(pw(p, 0), 0, s) + ew(pw(q, 0), 0, t), ew(pw(p, 1), 1, s) + ew(pw(q, 1), 1, t), ew(pw(p, 2), 2, s) + ew(pw(q, 2), 2, t)) for t in range(eN(u))) for s in range(eN(o)))
def pop(p: Nat) -> Nat: ...
def ploc(p: Nat) -> Nat: ...
def pdec(c: Nat, d: Nat) -> Nat: ...
def pcl(p: Nat) -> Nat:
    return pw(p, 0) % 2 + 2 * (pw(p, 1) % 2)
def O0(z: Nat, k: Nat, p: Nat, q: Nat) -> Real:
    return OO(z, k * pop(p), p, pop(q), q)
@table(3, 2, NP, dim(5))
def Ot(z: Nat, k: Nat, p: Nat, d: Nat) -> Real:
    return O0(z, k, p, pdec(pcl(p), d)) if pdec(pcl(p), d) < NP and (k == 0 or p <= pdec(pcl(p), d)) else 0
def O1(z: Nat, k: Nat, p: Nat, q: Nat) -> Real:
    return Ot(z, k, p, ploc(q)) if pdec(pcl(p), ploc(q)) == q and (q < NP and (k == 0 or p <= q)) else O0(z, k, p, q)
def O2(z: Nat, k: Nat, p: Nat, q: Nat) -> Real:
    return O1(z, k, q, p) if k == 1 and q < p else O1(z, k, p, q)
def vofd(z: Nat, i: Nat) -> Nat: ...
def vlnd(z: Nat, i: Nat) -> Nat: ...
def vcd(z: Nat, i: Nat, t: Nat) -> Real: ...
def vof(z: Nat, i: Nat) -> Nat:
    return oof(i) if i < NM else vofd(z, i)
def vln(z: Nat, i: Nat) -> Nat:
    return oln(i) if i < NM else vlnd(z, i)
def vco(z: Nat, i: Nat, t: Nat) -> Real:
    return oco(i, t) if i < NM else vcd(z, i, t)
NV = dim(6)
@table(3, NV)
def vcl(z: Nat, i: Nat) -> Nat:
    return pcl(vof(z, i)) if sum(0 if pcl(vof(z, i) + t) == pcl(vof(z, i)) else 1 for t in range(vln(z, i))) == 0 else 9
@table(3, 2, NV, NP)
def T1(z: Nat, k: Nat, i: Nat, p: Nat) -> Real:
    return sum(0 if vco(z, i, t) == 0 else vco(z, i, t) * O2(z, k, p, vof(z, i) + t) for t in range(vln(z, i))) if vcl(z, i) == 9 or vcl(z, i) == pcl(p) else 0
@table(3, 2, NV, NV)
def Gr(z: Nat, k: Nat, i: Nat, j: Nat) -> Real:
    return sum(vco(z, j, t) * T1(z, k, i, vof(z, j) + t) for t in range(vln(z, j)))

@table(3, 4)
def fo(z: Nat, a: Nat) -> Nat:
    return NM + sum(fn(z, b) for b in range(a))
@table(3)
def nz(z: Nat) -> Nat:
    return fo(z, 3)
def hd(z: Nat, p: Nat, q: Nat) -> Real: ...
def DD(z: Nat, i: Nat, j: Nat) -> Real: ...
NZ = NV // 2
@table(3, NZ, NZ)
def AA(z: Nat, i: Nat, j: Nat) -> Real:
    return Gr(z, 0, NZ + i, NZ + j) - 2 * Gr(z, 0, i, NZ + j) - 1 / sig(z) * (Gr(z, 1, NZ + i, NZ + j) - 2 * Gr(z, 1, i, NZ + j) + Gr(z, 1, i, j))
@table(3, NZ, NZ)
def AD(z: Nat, i: Nat, b: Nat) -> Real:
    return sum(AA(z, i, j) * DD(z, b, j) for j in range(nz(z)))
@table(3, NZ, NZ)
def EE(z: Nat, k: Nat, a: Nat) -> Real:
    return (1 if k == a else 0) - sum(DD(z, a, j) * Gr(z, 0, k, NZ + j) for j in range(nz(z)))
assert all(0 < sig(z) and ot(z, 4) + 48 * eta <= 1 for z in range(3))
assert all(pop(oof(i) + t) == 0 for i in range(NM) for t in range(oln(i)))
assert all(pop(vof(z, NZ + i) + t) == 4 for z in range(3) for i in range(nz(z)) for t in range(vln(z, NZ + i)))
assert all(pop(vof(z, fo(z, a) + i) + t) == a + 1 for z in range(3) for a in range(3) for i in range(fn(z, a)) for t in range(vln(z, fo(z, a) + i)))
assert all(psd(fn(z, a), lambda i, j: -Gr(z, 0, fo(z, a) + i, fo(z, a) + j) - (1 if i == j else 0)) for z in range(3) for a in range(3))
assert psd(NM, lambda i, j: (1 if i == j else 0) - Gr(0, 0, i, j))
assert all(psd(nz(z), lambda a, b: sum(DD(z, a, i) * AD(z, i, b) for i in range(nz(z))) + 2 * DD(z, a, b) - sum(EE(z, fo(z, c) + k, a) * EE(z, fo(z, c) + k, b) for c in range(3) for k in range(fn(z, c))) - (hd(z, a, b) if a < NM and b < NM else 0)) for z in range(3))

def eI(e: Nat, k: Nat) -> Nat: ...
def dI(d: Nat, k: Nat) -> Nat: ...
def pdx(p: Nat, q: Nat) -> Nat: ...
def ocl(i: Nat) -> Nat: ...
def omir(i: Nat, t: Nat) -> Nat: ...
NO = dim(13)
NE = dim(14)
def eA(e: Nat) -> Real:
    return sa(eI(e, 0)) + sa(eI(e, 1))
def eZ(e: Nat, k: Nat) -> Real:
    return sz(eI(e, k)) if eI(e, 3) == 1 else 0
@table(NE)
def eP(e: Nat) -> Real:
    return cen(sa(eI(e, 0)), eZ(e, 0), sa(eI(e, 1)), eZ(e, 1))
@table(NE)
def eK(e: Nat) -> Real:
    return kf(sa(eI(e, 0)), eZ(e, 0), sa(eI(e, 1)), eZ(e, 1))
def J1(g: Real, p: Real, P: Real, n: Nat, q: Real, Q: Real, m: Nat) -> Real:
    b = q * g / (q + g)
    h = 1 / (2 * (p + b))
    C = cen(p, P, b, Q)
    return sqrt(pi / (q + g)) * kf(p, P, b, Q) * sqrt(pi / (p + b)) * sum(choose(m, t) * (g / (q + g)) ** t * mom(m - t, 1 / (2 * (q + g)), q * Q / (q + g)) * mom(n + t, h, C) for t in range(m + 1))
@table(NE, NE, gn(2))
def Jt(e: Nat, f: Nat, k: Nat) -> Real:
    return eK(e) * eK(f) * J1(ga(2, k), eA(e), eP(e), eI(e, 2), eA(f), eP(f), eI(f, 2)) if eI(e, 3) == eI(f, 3) else 0
def xad(u: Nat, k: Nat) -> Nat: ...
def xay(c: Nat, v: Nat, k: Nat) -> Nat: ...
def xbd(u: Nat, k: Nat) -> Nat: ...
def xby(c: Nat, v: Nat, k: Nat) -> Nat: ...
def xbe(i: Nat, j: Nat) -> Nat: ...
def xcd(u: Nat, k: Nat) -> Nat: ...
def xcy(c: Nat, v: Nat, k: Nat) -> Nat: ...
def xce(i: Nat, j: Nat) -> Nat: ...
def WAk(u: Nat, v: Nat) -> Nat:
    return 1 if xay(xad(u, 2), v, 0) < 60000 else 0
def WA0(d: Nat, e: Nat) -> Real:
    return sum(gc(2, k) * (Jt(dI(d, 0), dI(e, 0), k) * Jt(dI(d, 1), dI(e, 1), k) * Jt(dI(d, 2), dI(e, 2), k)) for k in range(gn(2)))
def WAu(c: Nat) -> Nat: ...
def WAo(u: Nat) -> Nat: ...
def WAn() -> Nat: ...
def WAt(u: Nat, v: Nat) -> Real:
    return WA0(xad(u, 0), xay(xad(u, 2), v, 0)) if WAk(u, v) == 1 else 0
@table(WAn(), 64)
def WAs(c: Nat, r: Nat) -> Real:
    return WAt(WAu(c), (c - WAo(WAu(c))) * 64 + r)
def WAr(u: Nat, v: Nat) -> Real:
    return WAs(WAo(u) + v // 64, v % 64) if WAu(WAo(u) + v // 64) == u else WAt(u, v)
def WA(d: Nat, e: Nat) -> Real:
    u = d
    v = xad(e, 3)
    return WAr(u, v) if xad(u, 0) == d and xay(xad(u, 2), v, 0) == e and WAk(u, v) == 1 else WA0(d, e)
def WBk(u: Nat, v: Nat) -> Nat:
    return 1 if xby(xad(u, 2), v, 0) < 60000 else 0
def WB0(e: Nat, i: Nat, q: Nat) -> Real:
    return sum(0 if oco(i, t) == 0 else oco(i, t) * WA(e, pdx(oof(i) + t, q)) for t in range(oln(i)))
def WBu(c: Nat) -> Nat: ...
def WBo(u: Nat) -> Nat: ...
def WBn() -> Nat: ...
def WBt(u: Nat, v: Nat) -> Real:
    return WB0(xad(u, 0), xby(xad(u, 2), v, 0), xby(xad(u, 2), v, 1)) if WBk(u, v) == 1 else 0
@table(WBn(), 64)
def WBs(c: Nat, r: Nat) -> Real:
    return WBt(WBu(c), (c - WBo(WBu(c))) * 64 + r)
def WBr(u: Nat, v: Nat) -> Real:
    return WBs(WBo(u) + v // 64, v % 64) if WBu(WBo(u) + v // 64) == u else WBt(u, v)
def WB(e: Nat, i: Nat, q: Nat) -> Real:
    u = e
    v = xbd(xbe(i, q), 3)
    return WBr(u, v) if xad(u, 0) == e and xby(xad(u, 2), v, 0) == i and xby(xad(u, 2), v, 1) == q and WBk(u, v) == 1 else WB0(e, i, q)
def WCk(u: Nat, v: Nat) -> Nat:
    return 1 if xay(xcd(u, 2), v, 0) < 60000 else 0
def WC0(i: Nat, j: Nat, e: Nat) -> Real:
    return sum(0 if oco(j, t) == 0 else oco(j, t) * WB(e, i, oof(j) + t) for t in range(oln(j)))
def WCu(c: Nat) -> Nat: ...
def WCo(u: Nat) -> Nat: ...
def WCn() -> Nat: ...
def WCt(u: Nat, v: Nat) -> Real:
    return WC0(xcd(u, 0), xcd(u, 1), xay(xcd(u, 2), v, 0)) if WCk(u, v) == 1 else 0
@table(WCn(), 64)
def WCs(c: Nat, r: Nat) -> Real:
    return WCt(WCu(c), (c - WCo(WCu(c))) * 64 + r)
def WCr(u: Nat, v: Nat) -> Real:
    return WCs(WCo(u) + v // 64, v % 64) if WCu(WCo(u) + v // 64) == u else WCt(u, v)
def WC(i: Nat, j: Nat, e: Nat) -> Real:
    u = xce(i, j)
    v = xad(e, 3)
    return WCr(u, v) if xcd(u, 0) == i and xcd(u, 1) == j and xay(xcd(u, 2), v, 0) == e and WCk(u, v) == 1 else WC0(i, j, e)
def WDk(u: Nat, v: Nat) -> Nat:
    return 1 if xby(xcd(u, 2), v, 0) < 60000 and xby(xcd(u, 2), v, 0) <= xcd(u, 0) else 0
def WD0(i: Nat, j: Nat, k: Nat, q: Nat) -> Real:
    return sum(0 if oco(k, t) == 0 else oco(k, t) * WC(i, j, pdx(oof(k) + t, q)) for t in range(oln(k)))
def WDu(c: Nat) -> Nat: ...
def WDo(u: Nat) -> Nat: ...
def WDn() -> Nat: ...
def WDt(u: Nat, v: Nat) -> Real:
    return WD0(xcd(u, 0), xcd(u, 1), xby(xcd(u, 2), v, 0), xby(xcd(u, 2), v, 1)) if WDk(u, v) == 1 else 0
@table(WDn(), 64)
def WDs(c: Nat, r: Nat) -> Real:
    return WDt(WDu(c), (c - WDo(WDu(c))) * 64 + r)
def WDr(u: Nat, v: Nat) -> Real:
    return WDs(WDo(u) + v // 64, v % 64) if WDu(WDo(u) + v // 64) == u else WDt(u, v)
def WD(i: Nat, j: Nat, k: Nat, q: Nat) -> Real:
    u = xce(i, j)
    v = xbd(xbe(k, q), 3)
    return WDr(u, v) if xcd(u, 0) == i and xcd(u, 1) == j and xby(xcd(u, 2), v, 0) == k and xby(xcd(u, 2), v, 1) == q and WDk(u, v) == 1 else WD0(i, j, k, q)
def WEk(u: Nat, v: Nat) -> Nat:
    return 1 if xcy(xcd(u, 2), v, 0) < 60000 and xcy(xcd(u, 2), v, 0) <= xcd(u, 0) and (ocl(xcd(u, 0)) // 4 + ocl(xcd(u, 1)) // 4 + ocl(xcy(xcd(u, 2), v, 0)) // 4 + ocl(xcy(xcd(u, 2), v, 1)) // 4) % 2 == 0 else 0
def WE0(i: Nat, j: Nat, k: Nat, l: Nat) -> Real:
    return sum(0 if oco(l, t) == 0 else oco(l, t) * WD(i, j, k, oof(l) + t) for t in range(oln(l)))
def WEu(c: Nat) -> Nat: ...
def WEo(u: Nat) -> Nat: ...
def WEn() -> Nat: ...
def WEt(u: Nat, v: Nat) -> Real:
    return WE0(xcd(u, 0), xcd(u, 1), xcy(xcd(u, 2), v, 0), xcy(xcd(u, 2), v, 1)) if WEk(u, v) == 1 else 0
@table(WEn(), 64)
def WEs(c: Nat, r: Nat) -> Real:
    return WEt(WEu(c), (c - WEo(WEu(c))) * 64 + r)
def WEr(u: Nat, v: Nat) -> Real:
    return WEs(WEo(u) + v // 64, v % 64) if WEu(WEo(u) + v // 64) == u else WEt(u, v)
def WE(i: Nat, j: Nat, k: Nat, l: Nat) -> Real:
    u = xce(i, j)
    v = xcd(xce(k, l), 3)
    return WEr(u, v) if xcd(u, 0) == i and xcd(u, 1) == j and xcy(xcd(u, 2), v, 0) == k and xcy(xcd(u, 2), v, 1) == l and WEk(u, v) == 1 else WE0(i, j, k, l)
def WF(i: Nat, j: Nat, k: Nat, l: Nat) -> Real:
    return WE(i, j, k, l) if k <= i else WE(k, l, i, j)
def RI(p: Nat, q: Nat, r: Nat, s: Nat) -> Real:
    return WF(max(p, r), min(p, r), max(q, s), min(q, s))
assert all(eI(dI(pdx(p, q), k), 3) == k // 2 and eI(dI(pdx(p, q), k), 0) == min(ps(p), ps(q)) and eI(dI(pdx(p, q), k), 1) == max(ps(p), ps(q)) and eI(dI(pdx(p, q), k), 2) == pw(p, k) + pw(q, k) for p in range(NO) for q in range(NO) for k in range(3))
assert all(oof(i) + oln(i) <= NO and ocl(i) < 8 for i in range(NM))
assert all(pw(oof(i) + t, 0) % 2 == ocl(i) % 2 and pw(oof(i) + t, 1) % 2 == ocl(i) // 2 % 2 and omir(i, t) < oln(i) and omir(i, omir(i, t)) == t and all(pw(oof(i) + omir(i, t), k) == pw(oof(i) + t, k) for k in range(3)) and sad(ps(oof(i) + omir(i, t))) == sad(ps(oof(i) + t)) and sc(ps(oof(i) + omir(i, t))) + sc(ps(oof(i) + t)) == 2 and oco(i, t) * (-1) ** pw(oof(i) + t, 2) == (-1) ** (ocl(i) // 4) * oco(i, omir(i, t)) for i in range(NM) for t in range(oln(i)))

def bn(b: Nat) -> Nat: ...
def bP(b: Nat, t: Nat) -> Nat: ...
def bQ(b: Nat, t: Nat) -> Nat: ...
def yr(z: Nat, b: Nat, s: Nat) -> Nat: ...
def pool(k: Nat, n: Nat) -> Nat: ...
def ycol(z: Nat, b: Nat, s: Nat, a: Nat, k: Nat) -> Nat: ...
def mix(g: Nat, t: Nat) -> Nat: ...
def mco(g: Nat, t: Nat) -> Real: ...
def xr(a: Nat, b: Nat) -> Nat:
    return (a + b) % 2 + 2 * ((a // 2 + b // 2) % 2) + 4 * ((a // 4 + b // 4) % 2)
@table(NM, NM)
def bk(p: Nat, q: Nat) -> Nat:
    return xr(ocl(p), ocl(q))
def sgn(s: Nat) -> Real:
    return 1 if s == 0 else -1
def zig(n: Nat) -> Real:
    return real(n // 2) if n % 2 == 0 else -real((n + 1) // 2)
def unpack(g: Nat, o: Nat, t: Nat) -> Real:
    n = o + mix(g, t)
    return mco(g, t) * zig(pool(0, n) + 256 * pool(1, n) + 65536 * pool(2, n))
@table(3, 8, 2, dim(15), dim(16))
def Yv(z: Nat, b: Nat, s: Nat, t: Nat, a: Nat) -> Real:
    return unpack(ycol(z, b, s, a, 0), ycol(z, b, s, a, 1), t)
def Gm(b: Nat, s: Nat, t: Nat, u: Nat) -> Real:
    return 2 * (RI(bP(b, t), bQ(b, t), bP(b, u), bQ(b, u)) + sgn(s) * RI(bP(b, t), bQ(b, t), bQ(b, u), bP(b, u))) if t < bn(b) and u < bn(b) else 0
@table(8, 2, dim(15), dim(15))
def Gt(b: Nat, s: Nat, t: Nat, u: Nat) -> Real:
    return Gm(b, s, t, u) + Gm(b, s, u, t) if u < t else Gm(b, s, t, u) if u == t else 0
@table(3, 8, 2, dim(16), dim(15))
def Yw(z: Nat, b: Nat, s: Nat, a: Nat, t: Nat) -> Real:
    return Yv(z, b, s, t, a)
@table(3, 8, 2, dim(15), dim(16))
def RY(z: Nat, b: Nat, s: Nat, t: Nat, a: Nat) -> Real:
    return sum(Gt(b, s, t, u) * Yw(z, b, s, a, u) for u in range(t + 1)) if t < bn(b) and a < yr(z, b, s) else 0
def YY(z: Nat, b: Nat, s: Nat, t: Nat, u: Nat) -> Real:
    return sum(Yv(z, b, s, t, a) * Yv(z, b, s, u, a) for a in range(yr(z, b, s)))
assert all(bP(b, t) < NM and bQ(b, t) < NM and bk(bP(b, t), bQ(b, t)) == b for b in range(8) for t in range(bn(b)))
assert all(psd(yr(z, b, s), lambda a, c: (real(1) if a == c else 0) - sum(Yw(z, b, s, a, t) * RY(z, b, s, t, c) for t in range(bn(b)))) for b in range(8) for z in range(3) for s in range(2))

def zpos(k: Nat, p: Nat, q: Nat) -> Nat: ...
def zr(z: Nat, k: Nat, b: Nat) -> Nat: ...
def zcol(z: Nat, k: Nat, b: Nat, a: Nat, j: Nat) -> Nat: ...
def yl(z: Nat, k: Nat, p: Nat, a: Nat) -> Real: ...
def cg(z: Nat, p: Nat, q: Nat) -> Real: ...
def zN(z: Nat) -> Real: ...
def lam(z: Nat) -> Real: ...
@table(3, 3, 8, dim(17), dim(18))
def zv(z: Nat, k: Nat, b: Nat, t: Nat, a: Nat) -> Real:
    return unpack(zcol(z, k, b, a, 0), zcol(z, k, b, a, 1), t)
def zbn(k: Nat, b: Nat) -> Nat: ...
@table(3, 3, 8, dim(17), dim(17))
def Zt(z: Nat, k: Nat, b: Nat, t: Nat, u: Nat) -> Real:
    return sum(zv(z, k, b, t, a) * zv(z, k, b, u, a) for a in range(zr(z, k, b))) if t < zbn(k, b) and u < zbn(k, b) else 0
def ZZ(z: Nat, k: Nat, p: Nat, q: Nat, r: Nat, s: Nat) -> Real:
    return Zt(z, k, bk(p, q), zpos(k, p, q), zpos(k, r, s)) if bk(p, q) == bk(r, s) and zpos(k, p, q) < dim(17) and zpos(k, r, s) < dim(17) else 0
@table(3, 3, NM, NM)
def Y1(z: Nat, k: Nat, p: Nat, q: Nat) -> Real:
    return sum(yl(z, k, p, a) * yl(z, k, q, a) for a in range(NM))
@table(3, NM, NM)
def Yc(z: Nat, p: Nat, q: Nat) -> Real:
    return Y1(z, 0, p, q) - Y1(z, 1, p, q) if ocl(p) == ocl(q) else 0
def val(p: Nat) -> Real:
    return (real(1) if p == 1 else 0) + (real(1) if p == 2 else 0)
def WW(z: Nat, p: Nat, q: Nat, r: Nat, s: Nat) -> Real:
    return ((Yc(z, p, r) + (lam(z) / 4 * (val(p) * val(q)) - zN(z) if p == r else 0)) if q == s else 0) - ZZ(z, 0, r, p, q, s) + 2 * ZZ(z, 1, s, p, q, r) + ZZ(z, 1, r, p, q, s) - ZZ(z, 2, p, q, r, s)
@table(3, NM, NM)
def zc(z: Nat, p: Nat, q: Nat) -> Real:
    return sum(ZZ(z, 0, p, q, r, s) * cg(z, r, s) for r in range(NM) for s in range(NM))
def trD(z: Nat) -> Real:
    return sum(Y1(z, 1, p, p) for p in range(NM))
def w1(z: Nat, p: Nat, q: Nat) -> Real:
    return sum(ZZ(z, 0, r, p, r, q) + 3 * ZZ(z, 1, r, p, r, q) - 2 * ZZ(z, 2, r, p, r, q) - 2 * ZZ(z, 2, p, r, q, r) + ZZ(z, 2, r, p, q, r) + ZZ(z, 2, p, r, r, q) for r in range(NM)) - 2 * zc(z, p, q) + 5 * Yc(z, p, q) - Y1(z, 2, p, q) - (2 * trD(z) + 10 * zN(z) + lam(z) * ((real(1) if p == 0 else 0) - 0.5 * val(p)) if p == q else 0)
def w0(z: Nat) -> Real:
    return sum(zc(z, p, q) * cg(z, p, q) + 4 * ZZ(z, 2, p, q, p, q) - 2 * ZZ(z, 2, p, q, q, p) for p in range(NM) for q in range(NM)) + 12 * trD(z) + 30 * zN(z) + 2 * lam(z) + 2 * sum(Y1(z, 2, p, p) for p in range(NM))
def bm(b: Nat, t: Nat) -> Nat:
    return 1 if bP(b, t) == bQ(b, t) else 2
def W4(z: Nat, b: Nat, s: Nat, t: Nat, u: Nat) -> Real:
    return WW(z, bP(b, t), bQ(b, t), bP(b, u), bQ(b, u)) + WW(z, bQ(b, t), bP(b, t), bQ(b, u), bP(b, u)) + sgn(s) * (WW(z, bP(b, t), bQ(b, t), bQ(b, u), bP(b, u)) + WW(z, bQ(b, t), bP(b, t), bP(b, u), bQ(b, u)))
assert 2 < NM and all(0 <= zN(z) and 0 <= lam(z) for z in range(3))
assert all(sum(bm(b, t) * ((1 if bP(b, t) == p and bQ(b, t) == q else 0) + (1 if bQ(b, t) == p and bP(b, t) == q else 0)) for b in range(8) for t in range(bn(b))) == 2 for p in range(NM) for q in range(NM))
assert all(psd(NM, lambda p, q: hd(z, p, q) - w1(z, p, q)) for z in range(3))
assert all(psd(bn(b), lambda t, u: (2 * YY(z, b, s, t, u) if u < t else YY(z, b, s, t, u) if u == t else 0) + real(bm(b, t) * bm(b, u)) / 8 * W4(z, b, s, t, u) + (real(1) if t == u and s == 1 and bP(b, t) == bQ(b, t) else 0)) for b in range(8) for z in range(3) for s in range(2))

def uA(n: Nat, i: Nat, j: Nat) -> Real: ...
def us(n: Nat, i: Nat) -> Real: ...
def uc(n: Nat) -> Real: ...
def uN() -> Nat: ...
def uE() -> Real: ...
def ucou(v: Real, m: Real) -> Real:
    return erf(1 / sqrt(v) * m) / m if 0 < v and 0.000000000001 < abs(m) else qm_avg_inv(v, m ** 2)
@table(1048576)
def bx(i: Nat) -> Real:
    return (real(i) + 0.5) / 8192
@table(1048576)
def bz(i: Nat) -> Real:
    return ucou(1, sqrt(bx(i))) * sqrt(pi) / 2
@table(1048576)
def bo(i: Nat) -> Real:
    return (bz(i) - exp(-bx(i))) / (2 * bx(i))
def bfind(k: Nat, w: Nat, i: Nat, T: Real) -> Nat:
    return i if k == 0 else bfind(k - 1, w // 2, i + w if real(i + w) < T else i, T)
btol = 0.00000004
bpi = pi
def vcou(v: Real, m: Real) -> Real:
    T = m ** 2 / v
    i = bfind(20, 524288, 0, T * 8192)
    d = T - bx(i)
    f = 2 / sqrt(bpi * v)
    return f * (bz(i) - bo(i) * d) if abs(d) < 1 and f * (d * d) < btol else ucou(v, m)
def uerr(c: Real, h: Real) -> Real:
    return c * h + abs(c) * (51 * btol)
def uq(g: Nat, i: Nat) -> Nat:
    return (i + 3 * g) % 6
@table(2, 36, 6)
def up(g: Nat, p: Nat, i: Nat) -> Nat:
    return uq(g, qm_perm(6, 3, p, i))
def usg(e: Nat) -> Real:
    return 1 if e == 0 else -1
bond = 2.507
def uel(a: Nat, b: Nat, g: Nat, p: Nat, cf: Real) -> Real:
    @table(6, 6)
    def Bm(i: Nat, j: Nat) -> Real:
        return uA(b, up(g, p, i), up(g, p, j))
    @table(6, 6)
    def K0(i: Nat, j: Nat) -> Real:
        return uA(a, i, j) + Bm(i, j)
    @table(6, 6)
    def K1(i: Nat, j: Nat) -> Real:
        return qm_eliminate(0, i, j, K0(i, j), K0(i, 0), K0(0, j), K0(0, 0))
    @table(6, 6)
    def K2(i: Nat, j: Nat) -> Real:
        return qm_eliminate(1, i, j, K1(i, j), K1(i, 1), K1(1, j), K1(1, 1))
    @table(6, 6)
    def K3(i: Nat, j: Nat) -> Real:
        return qm_eliminate(2, i, j, K2(i, j), K2(i, 2), K2(2, j), K2(2, 2))
    @table(6, 6)
    def K4(i: Nat, j: Nat) -> Real:
        return qm_eliminate(3, i, j, K3(i, j), K3(i, 3), K3(3, j), K3(3, 3))
    @table(6, 6)
    def K5(i: Nat, j: Nat) -> Real:
        return qm_eliminate(4, i, j, K4(i, j), K4(i, 4), K4(4, j), K4(4, 4))
    @table(6, 6)
    def K6(i: Nat, j: Nat) -> Real:
        return qm_eliminate(5, i, j, K5(i, j), K5(i, 5), K5(5, j), K5(5, 5))
    tr = sum(3 * sum(uA(a, i, j) * sum(K6(j, l) * Bm(i, l) for l in range(6)) for j in range(6)) for i in range(6))
    dt = sqrt(pi ** 6 / (K0(0, 0) * K1(1, 1) * K2(2, 2) * K3(3, 3) * K4(4, 4) * K5(5, 5))) ** 3
    @table(2, 6)
    def v(e: Nat, j: Nat) -> Real:
        return sum(uA(a, j, l) * us(a, l) + Bm(j, l) * (usg(e) * us(b, up(g, p, l))) for l in range(6))
    @table(2, 6)
    def m(e: Nat, i: Nat) -> Real:
        return sum(K6(i, j) * v(e, j) for j in range(6))
    @table(2, 6)
    def w(e: Nat, i: Nat) -> Real:
        return sum(uA(a, i, j) * (m(e, j) - us(a, j)) for j in range(6))
    return sum(uerr(cf * (exp(sum((us(a, i) - usg(e) * us(b, up(g, p, i))) * w(e, i) for i in range(6))) * dt), tr - sum(2 * w(e, i) ** 2 for i in range(6)) + sum(sum(vcou(K6(i, i) - K6(i, j) - K6(j, i) + K6(j, j), m(e, i) - m(e, j)) for j in range(i)) - (vcou(K6(i, i), m(e, i) + bond) + 4 * vcou(K6(i, i), m(e, i)) + vcou(K6(i, i), m(e, i) - bond)) for i in range(6)) + 8.5 / bond - uE()) for e in range(2))
@table(uN(), uN())
def uH(a: Nat, b: Nat) -> Real:
    return sum(uel(a, b, g, p, uc(a) * uc(b) * qm_perm_sign(6, 3, p)) for g in range(2) for p in range(36)) if b <= a else 0
assert all(all(uA(n, i, j) == uA(n, j, i) for i in range(6) for j in range(6)) and psd(6, lambda i, j: uA(n, i, j) - (0.0001 if i == j else 0)) for n in range(uN()))
assert show(sum(uH(max(a, b), min(a, b)) for a in range(uN()) for b in range(uN()))) < 0

def elow(z: Nat) -> Real:
    return 8.5 / 2.507 - 15 * shift - 6 * kap(z) - w0(z) - 3 * sum(gc(0, k) for k in range(gn(0))) - sum(chg(a) * sum(gc(0, k) * exp(-ga(0, k) * abs(cz(a) - cz(b)) ** 2) for k in range(gn(0))) * chg(b) for a in range(3) for b in range(3)) / 2

gapL = elow(0) - uE()
wA = -tt(2) / (tt(1) - tt(2))
wB = tt(1) / (tt(1) - tt(2))
tau = 2 * wA * tt(1)
GG = uE() - wA * elow(1) - wB * elow(2)
LL = 2 * max(wA * lam(1), wB * lam(2))
assert tt(0) == 0 and 0 < tt(1) and tt(2) < 0 and 0 < show(gapL) and 0 < show(GG) and 0 < LL and show(LL) <= gapL
assert show(2 * (GG + LL) * (1 + GG / gapL) / tau ** 2) < 3.324576
```

The certificate's arrays, by value or by size: DD: 3 × 313 × 313; sad: 104; sc: 104; ps: 4032; pw: 4032 × 3; pop: 4032; sdeg: 104; ploc: 4032; pdec: 4 × 1551; oof: 146; oln: 146; oco: 146 × 113; ocl: 146; omir: 146 × 113; vofd: 3 × 626; vlnd: 3 × 626; vcd: 3 × 626 × 767; sig = [0.02513333333333333, 0.025616666666666663, 0.07425]; tt = [0.0, 0.42, -0.6]; ta: 3 × 3; ka: 3 × 3; rr: 3 × 3 × 8 × 2401; rg: 3 × 3 × 8 × 2401; nod: 3 × 3 × 8 × 6; rn: 3 × 3 × 8; nnod: 3 × 3 × 8; gn = [6, 30, 17]; gad: 3 × 30; gc: 3 × 30; par = [1.5e-07, 0.00048828125]; meshd: 476; eI: 1782 × 4; dI: 9023 × 3; pdx: 267 × 267; xad: 9023 × 4; xay: 4 × 3314 × 2; xbd: 25542 × 4; xby: 4 × 11717 × 2; xbe: 146 × 267; xcd: 10731 × 4; xcy: 4 × 3298 × 2; xce: 146 × 146; WAo: 9023; WAu: 349592; WAn = 349592; WBo: 9023; WBu: 1021058; WBn = 1021058; WCo: 10731; WCu: 398820; WCn = 398820; WDo: 10731; WDu: 623003; WDn = 623003; WEo: 10731; WEu: 237988; WEn = 237988; uA: 248 × 6 × 6; us: 248 × 6; uc: 248; uN = 248; uE = -15.897395512112013; bn = [1708, 1374, 1374, 1142, 1526, 1278, 1278, 1051]; bP: 8 × 1708; bQ: 8 × 1708; hd: 3 × 146 × 146; pool: 3 × 3321531; mix: 310 × 1708; mco: 310 × 1708; zcol: 3 × 3 × 8 × 229 × 2; ycol: 3 × 8 × 2 × 201 × 2; zr: 3 × 3 × 8; yr: 3 × 8 × 2; zpos: 3 × 146 × 146; zbn: 3 × 8; yl: 3 × 3 × 146 × 146; cg: 3 × 146 × 146; zN = [0.169547513127327, 0.1231607645750046, 0.23197942972183233]; lam = [0.228, 0.07, 0.1]; mdec: 19602 × 4; ….

The calls to `show` printed:

```text
[-0.4574871633139204256583484 +/- 4.89e-26]
[0.09138264857477125483416575 +/- 1.16e-27]
[0.1057669499766110531039860 +/- 1.60e-27]
[0.08235294117647059607216253 +/- 3.24e-27]
[3.324575047334226320897727 +/- 3.67e-25]
```

## Proof

Comments that start with `-->` or `/->` are Lean's own output: what is new in the first goal and its hypotheses before the next tactic, apart from very long entries. In them, … is a subterm that hasn't changed since that goal or hypothesis was last shown.

```lean
-- Left out here: 1406 repetitive declarations (Config, unit, unitOf, …, groundValue_mem_of_tilt).
section
open Finset Numerics QM Real
noncomputable section
namespace B
def g1 (a A x : ℝ) : ℝ := exp (-a * (x - A) ^ 2)
lemma g1_mul {a b : ℝ} (h : 0 < a + b) (A B x : ℝ) :
    g1 a A x * g1 b B x = kf a A b B * g1 (a+b) (cen a A b B) x := by
  simp only [g1, kf, cen, ← exp_add]; congr 1; field_simp; ring
lemma momk_eq (f : ℕ → ℝ) (h P : ℝ) (H : ∀ j : ℕ, f (j+1) = P * f j + j * h * f (j-1)) :
    ∀ (k j : ℕ) u, (j = 0 ∨ u = f (j-1)) → momk k j h P u (f j) = f (j+k) := by
  intro k; induction k with
  --> ⊢ ∀ (j : ℕ) (u : ℝ), j = 0 ∨ u = f (j - 1) → momk 0 j h P u (f j) = f (j + 0)
  | zero => intro j u _; rw [momk]; /-> j : ℕ;  u : ℝ;  a✝ : j = 0 ∨ u = f (j - 1)  ⊢ (if 0 = 0 then f j else momk (0 - 1) (j + 1) h P (f j) (P * f j + ↑j * h * u)) = f (j + 0) -/ simp
  | succ k ih =>
    --> k : ℕ;  ih : ∀ (j : ℕ) (u : ℝ), j = 0 ∨ u = f (j - 1) → momk k j h P u (f j) = f (j + k)
    --> ⊢ ∀ (j : ℕ) (u : ℝ), j = 0 ∨ u = f (j - 1) → momk (k + 1) j h P u (f j) = f (j + (k + 1))
    intro j u hu
    --> j : ℕ;  u : ℝ;  hu : j = 0 ∨ u = f (j - 1)
    have : P * f j + j * h * u = f (j+1) := by rcases hu with rfl | rfl <;> simp [H]
    rw [momk, if_neg (by omega), this, Nat.add_sub_cancel, ih _ _ (by simp)]; congr 1; /-> ⊢ j + 1 + k = j + (k + 1) -/ omega
def mo (h P : ℝ) : ℕ → ℝ
  | 0 => 1
  | j+1 => P * mo h P j + j * h * mo h P (j-1)
lemma mom_eq (n h P) : mom n h P = mo h P n := by
  simpa [mo, mom] using momk_eq (mo h P) h P (fun j => by rw [mo]) n 0 0 (by simp)
lemma mom_z (n : ℕ) (h : ℝ) : mom n h 0 = dm n * h ^ (n/2) := by
  simp only [dm, mom_eq]
  --> ⊢ mo h 0 n = mo 1 0 n * h ^ (n / 2)
  induction n using Nat.twoStepInduction with
  --> ⊢ mo h 0 0 = mo 1 0 0 * h ^ (0 / 2)
  | zero => simp [mo]
  --> ⊢ mo h 0 1 = mo 1 0 1 * h ^ (1 / 2)
  | one => simp [mo]
  --> a : mo h 0 n = mo 1 0 n * h ^ (n / 2);  a✝ : mo h 0 (n + 1) = mo 1 0 (n + 1) * h ^ ((n + 1) / 2)
  --> ⊢ mo h 0 (n + 2) = mo 1 0 (n + 2) * h ^ ((n + 2) / 2)
  | more n a _ => rw [mo.eq_2 h, mo.eq_2 1]; simp [a]; /-> ⊢ (↑n + 1) * h * (mo 1 0 n * h ^ (n / 2)) = (↑n + 1) * mo 1 0 n * h ^ (n / 2 + 1) -/ ring
lemma dm_odd (n : ℕ) (h : n % 2 = 1) : dm n = 0 := by
  simp only [dm, mom_eq]
  --> ⊢ mo 1 0 n = 0
  induction n using Nat.twoStepInduction with
  --> h : 0 % 2 = 1  ⊢ mo 1 0 0 = 0
  | zero => omega
  --> h : 1 % 2 = 1  ⊢ mo 1 0 1 = 0
  | one => simp [mo]
  --> a : n % 2 = 1 → mo 1 0 n = 0;  a✝ : (n + 1) % 2 = 1 → mo 1 0 (n + 1) = 0;  h : (n + 2) % 2 = 1
  --> ⊢ mo 1 0 (n + 2) = 0
  | more n a _ => rw [mo.eq_2 1]; /-> ⊢ 0 * mo 1 0 (n + 1) + ↑(n + 1) * 1 * mo 1 0 (n + 1 - 1) = 0 -/ simp [a (by omega)]
lemma int1 {p : ℝ} (hp : 0 < p) (P : ℝ) (n : ℕ) : Integrable fun x => x ^ n * g1 p P x := …  -- left out, as it's proved elsewhere
lemma g1_d (p P x : ℝ) (n : ℕ) : HasDerivAt (fun x => x ^ n * g1 p P x)
    (n * (x ^ (n-1) * g1 p P x) + 2*p*P * (x ^ n * g1 p P x) - 2*p*(x ^ (n+1) * g1 p P x)) x := by
  refine ((hasDerivAt_pow n x).fun_mul ((((hasDerivAt_id' x).sub_const P).fun_pow 2).const_mul (-p)).exp).congr_deriv ?_
  simp [g1]; ring
lemma I1 {p : ℝ} (hp : 0 < p) (P : ℝ) (n : ℕ) : ∫ x, x ^ n * g1 p P x = √(π/p) * mom n (1/(2*p)) P := by
  rw [mom_eq]
  --> ⊢ ∫ (x : ℝ), x ^ n * g1 p P x = √(π / p) * mo (1 / (2 * p)) P n
  induction n using Nat.strong_induction_on with | _ n ih =>
  --> ih : ∀ m < n, ∫ (x : ℝ), x ^ m * g1 p P x = √(π / p) * mo (1 / (2 * p)) P m
  cases n with
  --> ih : ∀ m < 0, ∫ (x : ℝ), x ^ m * g1 p P x = √(π / p) * mo (1 / (2 * p)) P m
  --> ⊢ ∫ (x : ℝ), x ^ 0 * g1 p P x = √(π / p) * mo (1 / (2 * p)) P 0
  | zero => simp only [pow_zero, one_mul, mo, mul_one, g1]
            --> ⊢ ∫ (x : ℝ), rexp (-p * (x - P) ^ 2) = √(π / p)
            rw [integral_sub_right_eq_self (fun x => exp (-p * x ^ 2)), integral_gaussian]
  | succ n =>
    --> ih : ∀ m < n + 1, ∫ (x : ℝ), x ^ m * g1 p P x = √(π / p) * mo (1 / (2 * p)) P m
    --> ⊢ ∫ (x : ℝ), x ^ (n + 1) * g1 p P x = √(π / p) * mo (1 / (2 * p)) P (n + 1)
    have i := fun (c : ℝ) n => (int1 hp P n).const_mul c
    --> i : ∀ (c : ℝ) (n : ℕ), Integrable (fun x => c * (x ^ n * g1 p P x)) volume
    have := integral_eq_zero_of_hasDerivAt_of_integrable (g1_d p P · n) (((i _ _).add (i _ _)).sub (i _ _)) (int1 hp P n)
    --> this : ∫ (x : ℝ), ↑n * (x ^ (n - 1) * g1 p P x) + 2 * p * P * (x ^ n * g1 p P x) - 2 * p * (x ^ (n + 1) * g1 p P x) = 0
    rw [integral_sub ((i _ _).fun_add (i _ _)) (i _ _), integral_add (i _ _) (i _ _)] at this
    --> this : ((∫ (a : ℝ), ↑n * (a ^ (n - 1) * g1 p P a)) + ∫ (a : ℝ), 2 * p * P * (a ^ n * g1 p P a)) - ∫ (a : ℝ), 2 * p * (a ^ (n + 1) * g1 p P a) = 0
    simp only [integral_const_mul, ih n (by omega), ih (n-1) (by omega)] at this
    --> this : ↑n * (√(π / p) * mo (1 / (2 * p)) P (n - 1)) + 2 * p * P * (√(π / p) * mo (1 / (2 * p)) P n) - 2 * p * ∫ (a : ℝ), a ^ (n + 1) * g1 p P a = 0
    rw [mo]; field_simp; field_simp at this; /-> this : √(π / p) * (↑n * mo (1 / (p * 2)) P (n - 1) + p * 2 * P * mo (1 / (p * 2)) P n) - p * 2 * ∫ (a : ℝ), a ^ (n + 1) * g1 p P a = 0  ⊢ (∫ (x : ℝ), x ^ (n + 1) * g1 p P x) * p * 2 = √(π / p) * (p * P * 2 * mo (1 / (p * 2)) P n + ↑n * mo (1 / (p * 2)) P (n - 1)) -/ linarith
lemma int3 (f g h : ℝ → ℝ) : ∫ x : Space, f (x 0) * g (x 1) * h (x 2) = (∫ x, f x) * (∫ x, g x) * ∫ x, h x := by
  have := integral_fintype_prod_volume_eq_prod (ι := Fin 3) ![f,g,h]
  simp only [Fin.prod_univ_three] at this
  rw [← (PiLp.volume_preserving_toLp (Fin 3)).integral_comp (MeasurableEquiv.toLp 2 _).measurableEmbedding]
  exact this
def ax (A : ℝ) : Space := !₂[0,0,A]
def G (a A : ℝ) (x : Space) : ℝ := exp (-a * ‖x - ax A‖ ^ 2)
lemma gsplit (a : ℝ) (x y : Space) : exp (-a * ‖x - y‖ ^ 2) = g1 a (y 0) (x 0) * g1 a (y 1) (x 1) * g1 a (y 2) (x 2) := by
  simp only [g1, ← exp_add, EuclideanSpace.norm_sq_eq, Fin.sum_univ_three]; congr 1; simp; /-> ⊢ -(a * ((x.ofLp 0 - y.ofLp 0) ^ 2 + (x.ofLp 1 - y.ofLp 1) ^ 2 + (x.ofLp 2 - y.ofLp 2) ^ 2)) = -(a * (x.ofLp 0 - y.ofLp 0) ^ 2) + -(a * (x.ofLp 1 - y.ofLp 1) ^ 2) + -(a * (x.ofLp 2 - y.ofLp 2) ^ 2) -/ ring
lemma G_eq (a A x) : G a A x = g1 a 0 (x 0) * g1 a 0 (x 1) * g1 a A (x 2) := gsplit ..
lemma G_mul {a b : ℝ} (h : 0 < a + b ∨ a = 0 ∧ b = 0) (A B : ℝ) (x) :
    G a A x * G b B x = kf a A b B * G (a+b) (cen a A b B) x := by
  rcases h with h | ⟨rfl, rfl⟩
  --> h : 0 < a + b
  · simp only [G_eq, g1, kf, cen, ← exp_add]; congr 1; field_simp; /-> ⊢ (a * (-(x.ofLp 0 - 0) ^ 2 + -(x.ofLp 1 - 0) ^ 2 + -(x.ofLp 2 - A) ^ 2) + b * (-(x.ofLp 0 - 0) ^ 2 + -(x.ofLp 1 - 0) ^ 2 + -(x.ofLp 2 - B) ^ 2)) * (a + b) = -(a * b * (A - B) ^ 2) + ((-(x.ofLp 0 - 0) ^ 2 + -(x.ofLp 1 - 0) ^ 2) * (a + b) ^ 2 + -(x.ofLp 2 * (a + b) - (a * A + b * B)) ^ 2) -/ ring
  --> ⊢ G 0 A x * G 0 B x = kf 0 A 0 B * G (0 + 0) (cen 0 A 0 B) x
  · simp [G, kf]
def mg (a A : ℝ) (i j k : ℕ) (x : Space) : ℝ := x 0 ^ i * x 1 ^ j * x 2 ^ k * G a A x
lemma mg_eq (a A i j k x) : mg a A i j k x = (x 0 ^ i * g1 a 0 (x 0)) * (x 1 ^ j * g1 a 0 (x 1)) * (x 2 ^ k * g1 a A (x 2)) := by
  rw [mg, G_eq]; /-> ⊢ x.ofLp 0 ^ i * x.ofLp 1 ^ j * x.ofLp 2 ^ k * (g1 a 0 (x.ofLp 0) * g1 a 0 (x.ofLp 1) * g1 a A (x.ofLp 2)) = … -/ ring
lemma mg_trial {a : ℝ} (h : 0 < a) (A i j k) : Trial (mg a A i j k) := by
  unfold mg G; /-> ⊢ Trial fun x => x.ofLp 0 ^ i * x.ofLp 1 ^ j * x.ofLp 2 ^ k * rexp (-a * ‖x - ax A‖ ^ 2) -/ fun_prop (disch := positivity)
lemma mg_int {a : ℝ} (h : 0 < a) (A i j k) : ∫ x, mg a A i j k x =
    dm i * dm j * (π / a * √(π/a) * (1/(2*a)) ^ (i/2+j/2) * mom k (1/(2*a)) A) := by
  simp only [mg_eq]
  --> ⊢ ∫ (x : Space), x.ofLp 0 ^ i * g1 a 0 (x.ofLp 0) * (x.ofLp 1 ^ j * g1 a 0 (x.ofLp 1)) * (x.ofLp 2 ^ k * g1 a A (x.ofLp 2)) = …
  rw [int3 (fun x => x ^ i * g1 a 0 x) (fun x => x ^ j * g1 a 0 x) (fun x => x ^ k * g1 a A x)]
  --> ⊢ ((∫ (x : ℝ), x ^ i * g1 a 0 x) * ∫ (x : ℝ), x ^ j * g1 a 0 x) * ∫ (x : ℝ), x ^ k * g1 a A x = …
  simp only [I1 h, mom_z]
  --> ⊢ √(π / a) * (dm i * (1 / (2 * a)) ^ (i / 2)) * (√(π / a) * (dm j * (1 / (2 * a)) ^ (j / 2))) * (√(π / a) * mom k (1 / (2 * a)) A) = …
  have := mul_self_sqrt (show 0 ≤ π / a by positivity)
  --> this : √(π / a) * √(π / a) = π / a
  generalize √(π/a) = s at *; rw [← this]; /-> s : ℝ;  this : s * s = π / a  ⊢ s * (dm i * (1 / (2 * a)) ^ (i / 2)) * (s * (dm j * (1 / (2 * a)) ^ (j / 2))) * (s * mom k (1 / (2 * a)) A) = dm i * dm j * (s * s * s * (1 / (2 * a)) ^ (i / 2 + j / 2) * mom k (1 / (2 * a)) A) -/ ring
lemma sa_pos (s) : 0 < sa s := lt_max_of_lt_right (by norm_num)
def sg (s i j k : ℕ) := mg (sa s) (sz s) i j k
@[fun_prop] lemma sg_trial (s i j k) : Trial (sg s i j k) := mg_trial (sa_pos s) ..
def prim (p : ℕ) := sg (ps p) (pw p 0) (pw p 1) (pw p 2)
@[fun_prop] lemma prim_trial (p) : Trial (prim p) := sg_trial ..
def orb (i : ℕ) (x : Space) : ℝ := ∑ t ∈ range (oln i), oco i t * prim (oof i + t) x
@[fun_prop] lemma orb_trial (i) : Trial (orb i) := by unfold orb; /-> ⊢ Trial fun x => ∑ t ∈ range (oln i), oco i t * prim (oof i + t) x -/ fun_prop
lemma slow_g {a : ℝ} (h : 0 ≤ a) {E : Type*} [NormedAddCommGroup E] [MeasurableSpace E] (f : E → ℝ) (hf : Measurable f) : Slow fun x => exp (-a * f x ^ 2) := by
  refine ⟨by fun_prop, ?_⟩
  --> ⊢ ∃ C n, ∀ (x : E), |rexp (-a * f x ^ 2)| ≤ C * (1 + ‖x‖) ^ n
  refine ⟨1, 0, fun x => ?_⟩
  --> x : E  ⊢ |rexp (-a * f x ^ 2)| ≤ 1 * (1 + ‖x‖) ^ 0
  simp; /-> ⊢ 0 ≤ a * f x ^ 2 -/ positivity
lemma mg_pd (a A : ℝ) (i j k : ℕ) :
    (pd (unit 0) (mg a A i j k) = fun x => i * mg a A (i-1) j k x - 2*a*mg a A (i+1) j k x) ∧
    (pd (unit 1) (mg a A i j k) = fun x => j * mg a A i (j-1) k x - 2*a*mg a A i (j+1) k x) ∧
    (pd (unit 2) (mg a A i j k) = fun x => k * mg a A i j (k-1) x + 2*a*A*mg a A i j k x - 2*a*mg a A i j (k+1) x) := by
  rw [funext (mg_eq a A i j k)]
  have d (P y n) := HasDerivAt.comp_const_add y 0 (g1_d a P (y+0) n)
  --> d : ∀ (P y : ℝ) (n : ℕ), HasDerivAt (fun x => (y + x) ^ n * g1 a P (y + x)) (↑n * ((y + 0) ^ (n - 1) * g1 a P (y + 0)) + 2 * a * P * ((y + 0) ^ n * g1 a P (y + 0)) - 2 * a * ((y + 0) ^ (n + 1) * g1 a P (y + 0))) 0
  --> ⊢ (long)
  refine ⟨?_, ?_, ?_⟩ <;> funext x <;> refine pd_of_line (by unfold g1; fun_prop) ?_
  --> x : Space
  --> ⊢ HasDerivAt (fun t => (x + t • unit 0).ofLp 0 ^ i * g1 a 0 ((x + t • unit 0).ofLp 0) * ((x + t • unit 0).ofLp 1 ^ j * g1 a 0 ((x + t • unit 0).ofLp 1)) * ((x + t • unit 0).ofLp 2 ^ k * g1 a A ((x + t • unit 0).ofLp 2))) (↑i * mg a A (i - 1) j k x - 2 * a * mg a A (i + 1) j k x) 0
  · convert ((d 0 (x 0) i).mul_const (x 1 ^ j * g1 a 0 (x 1))).mul_const (x 2 ^ k * g1 a A (x 2)) using 1 <;> first | rfl | (simp [unit, mg_eq]; try ring)
  --> x : Space
  --> ⊢ HasDerivAt (fun t => (x + t • unit 1).ofLp 0 ^ i * g1 a 0 ((x + t • unit 1).ofLp 0) * ((x + t • unit 1).ofLp 1 ^ j * g1 a 0 ((x + t • unit 1).ofLp 1)) * ((x + t • unit 1).ofLp 2 ^ k * g1 a A ((x + t • unit 1).ofLp 2))) (↑j * mg a A i (j - 1) k x - 2 * a * mg a A i (j + 1) k x) 0
  · convert ((d 0 (x 1) j).const_mul (x 0 ^ i * g1 a 0 (x 0))).mul_const (x 2 ^ k * g1 a A (x 2)) using 1 <;> first | rfl | (simp [unit, mg_eq]; try ring)
  --> x : Space
  --> ⊢ HasDerivAt (fun t => (x + t • unit 2).ofLp 0 ^ i * g1 a 0 ((x + t • unit 2).ofLp 0) * ((x + t • unit 2).ofLp 1 ^ j * g1 a 0 ((x + t • unit 2).ofLp 1)) * ((x + t • unit 2).ofLp 2 ^ k * g1 a A ((x + t • unit 2).ofLp 2))) (↑k * mg a A i j (k - 1) x + 2 * a * A * (fun x => x.ofLp 0 ^ i * g1 a 0 (x.ofLp 0) * (x.ofLp 1 ^ j * g1 a 0 (x.ofLp 1)) * (x.ofLp 2 ^ k * g1 a A (x.ofLp 2))) x - 2 * a * mg a A i j (k + 1) x) 0
  · convert (d A (x 2) k).const_mul ((x 0 ^ i * g1 a 0 (x 0)) * (x 1 ^ j * g1 a 0 (x 1))) using 1 <;> first | rfl | (simp [unit, mg_eq]; try ring)
@[fun_prop] lemma mg_smooth (a A i j k) (n) : ContDiff ℝ n (mg a A i j k) := by
  rw [funext (mg_eq a A i j k)]; unfold g1; /-> ⊢ ContDiff ℝ n fun x => x.ofLp 0 ^ i * rexp (-a * (x.ofLp 0 - 0) ^ 2) * (x.ofLp 1 ^ j * rexp (-a * (x.ofLp 1 - 0) ^ 2)) * (x.ofLp 2 ^ k * rexp (-a * (x.ofLp 2 - A) ^ 2)) -/ fun_prop
@[fun_prop] lemma mg_diff (a A i j k) : Differentiable ℝ (mg a A i j k) := (mg_smooth a A i j k 1).differentiable (by simp)
lemma mg_lap (a A : ℝ) (i j k : ℕ) (x) : lap (mg a A i j k) x =
    (i*(i-1) : ℕ) * mg a A (i-2) j k x + (j*(j-1) : ℕ) * mg a A i (j-2) k x + (k*(k-1) : ℕ) * mg a A i j (k-2) x
    + 4*a^2*(mg a A (i+2) j k x + mg a A i (j+2) k x + mg a A i j (k+2) x) - 8*a^2*A*mg a A i j (k+1) x
    + 4*a*A*k*mg a A i j (k-1) x + (4*a^2*A^2 - a*(4*(i+j+k)+6)) * mg a A i j k x := by
  simp (disch := fun_prop) only [lap, Fin.sum_univ_three, mg_pd, pd_sub, pd_add, pd_const_mul]
  cases i <;> cases j <;> cases k <;> simp <;> ring
end B
end
end

-- Module Cell
def Cell.Facts : Prop :=
  (((Numerics.«mesh» (0 : ℕ)) = (0 : ℝ)) ∧ ((0 : ℝ) ≤ Numerics.«eta»)) ∧
  (∀ «k» : ℕ, «k» < (Numerics.«gn» (0 : ℕ)) → ((0 : ℝ) ≤ (Numerics.«gc» (0 : ℕ) «k»))) ∧
  (∀ «i» : ℕ, «i» < (Numerics.«NC» + (1 : ℕ)) → (((0 : ℝ) ≤ (Numerics.«cellA» (Numerics.«mesh» «i») (Numerics.«mesh» («i» + (1 : ℕ))))) ∧ ((0 : ℝ) < (Numerics.«cellB» (Numerics.«mesh» «i») (Numerics.«mesh» («i» + (1 : ℕ))))))) ∧
  True
section
open Finset Numerics QM Real
noncomputable section
namespace B
def gs (y : ℕ) (r : ℝ) : ℝ := ∑ k ∈ range (gn y), gc y k * exp (-ga y k * r ^ 2)
lemma ga_nn (y k) : 0 ≤ ga y k := abs_nonneg _
@[fun_prop] lemma gs_cont (y) : Continuous (gs y) := by unfold gs; /-> ⊢ Continuous fun r => ∑ k ∈ range (gn y), gc y k * rexp (-ga y k * r ^ 2) -/ fun_prop
def In (r R x : ℝ) : Prop := 0 ≤ r ∧ r ≤ x ∧ (r < R → x ≤ R)
lemma lowc_le {a r R x : ℝ} (c : ℝ) (ha : 0 ≤ a) (h : In r R x) : lowc c a r R ≤ c * exp (-a * x ^ 2) := by
  obtain ⟨h0, h1, h2⟩ := h
  --> h0 : 0 ≤ r;  h1 : r ≤ x;  h2 : r < R → x ≤ R
  have m (u v : ℝ) (h : 0 ≤ u) (h' : u ≤ v) : exp (-a * v ^ 2) ≤ exp (-a * u ^ 2) := by
    simp only [neg_mul]; /-> ⊢ rexp (-(a * v ^ 2)) ≤ rexp (-(a * u ^ 2)) -/ gcongr
  unfold lowc; split_ifs with p q
  --> p : r < R  ⊢ min (c * rexp (-a * r ^ 2)) (c * rexp (-a * R ^ 2)) ≤ c * rexp (-a * x ^ 2)
  · rcases le_total c 0 with hc | hc
    --> hc : c ≤ 0
    · exact min_le_of_left_le (mul_le_mul_of_nonpos_left (m _ _ h0 h1) hc)
    --> hc : 0 ≤ c
    · exact min_le_of_right_le (mul_le_mul_of_nonneg_left (m _ _ (h0.trans h1) (h2 p)) hc)
  --> p : ¬r < R;  q : a = 0  ⊢ c ≤ c * rexp (-a * x ^ 2)
  · simp [q]
  --> p : ¬r < R;  q : ¬a = 0  ⊢ min (c * rexp (-a * r ^ 2)) 0 ≤ c * rexp (-a * x ^ 2)
  · rcases le_total c 0 with hc | hc
    --> hc : c ≤ 0
    · exact min_le_of_left_le (mul_le_mul_of_nonpos_left (m _ _ h0 h1) hc)
    --> hc : 0 ≤ c
    · exact min_le_of_right_le (by positivity)
lemma lows_le {r R x : ℝ} (s : ℝ) (y) (h : In r R x) : lows s y r R ≤ s * gs y x := by
  rw [gs, mul_sum]; /-> ⊢ lows s y r R ≤ ∑ i ∈ range (gn y), s * (gc y i * rexp (-ga y i * x ^ 2)) -/ exact sum_le_sum fun k _ => by rw [← mul_assoc]; /-> k : ℕ;  x✝ : k ∈ range (gn y)  ⊢ lowc (s * gc y k) (ga y k) r R ≤ s * gc y k * rexp (-ga y k * x ^ 2) -/ exact lowc_le _ (ga_nn ..) h
lemma cell_ex (H : Cell.Facts) {x : ℝ} (hx : 0 < x) : ∃ r R, In r R x ∧ 0 ≤ cellA r R ∧ 0 < cellB r R ∧ 0 ≤ rinv r R ∧ rinv r R ≤ 1 / x := by
  have nn (i) : 0 ≤ mesh i := by unfold mesh; /-> ⊢ 0 ≤ if i = NC + 1 then 0 else |meshd (i / 1024) + (meshd (i / 1024 + 1) - meshd (i / 1024)) * ↑(i % 1024) / 1024| -/ split_ifs <;> positivity
  have : ∃ i < NC + 1, In (mesh i) (mesh (i+1)) x := by
    by_contra! h
    --> h : ∀ i < NC + 1, ¬In (mesh i) (mesh (i + 1)) x  ⊢ False
    have : ∀ i ≤ NC, mesh i ≤ x := by
      intro i; induction i with
      --> ⊢ 0 ≤ NC → mesh 0 ≤ x
      | zero => intro; rw [H.1.1]; /-> a✝ : 0 ≤ NC  ⊢ 0 ≤ x -/ exact hx.le
      --> i : ℕ;  ih : i ≤ NC → mesh i ≤ x  ⊢ i + 1 ≤ NC → mesh (i + 1) ≤ x
      | succ i ih => intro hi; by_contra! c; /-> hi : i + 1 ≤ NC;  c : x < mesh (i + 1)  ⊢ False -/ exact h i (by omega) ⟨nn _, ih (by omega), fun _ => c.le⟩
    refine h NC (by omega) ⟨nn _, this _ le_rfl, fun c => ?_⟩
    --> c : mesh NC < mesh (NC + 1)  ⊢ x ≤ mesh (NC + 1)
    have : mesh (NC+1) = 0 := if_pos rfl
    linarith [nn NC]
  obtain ⟨i, hi, h⟩ := this
  --> i : ℕ;  hi : i < NC + 1;  h : In (mesh i) (mesh (i + 1)) x
  refine ⟨_, _, h, (H.2.2.1 i hi).1, (H.2.2.1 i hi).2, ?_⟩
  --> ⊢ 0 ≤ rinv (mesh i) (mesh (i + 1)) ∧ rinv (mesh i) (mesh (i + 1)) ≤ 1 / x
  unfold rinv; split_ifs with p
  --> p : mesh i < mesh (i + 1)  ⊢ 0 ≤ 1 / mesh (i + 1) ∧ 1 / mesh (i + 1) ≤ 1 / x
  · exact ⟨one_div_nonneg.2 (nn _), one_div_le_one_div_of_le hx (h.2.2 p)⟩
  --> p : ¬mesh i < mesh (i + 1)  ⊢ 0 ≤ 0 ∧ 0 ≤ 1 / x
  · exact ⟨le_rfl, by positivity⟩
lemma ptA (H : Cell.Facts) {x : ℝ} (hx : 0 < x) : gs 1 x ≤ gs 0 x - 1 / x + eta * (1 / x ^ 2) := by
  obtain ⟨r, R, h, a, -, c, d⟩ := cell_ex H hx
  --> r R : ℝ;  h : In r R x;  a : 0 ≤ cellA r R;  c : 0 ≤ rinv r R;  d : rinv r R ≤ 1 / x
  have := lows_le 1 0 h; have := lows_le (-1) 1 h
  --> this✝ : lows 1 0 r R ≤ 1 * gs 0 x;  this : lows (-1) 1 r R ≤ -1 * gs 1 x
  have e := H.1.2
  --> e : 0 ≤ eta
  unfold cellA at a; split_ifs at a with p q
  --> p : r < R ∧ R ≤ eta;  a : 0 ≤ lows 1 0 r R + lows (-1) 1 r R - 0
  · have : 1 / x ≤ eta * (1 / x ^ 2) := by field_simp; /-> ⊢ x ≤ eta -/ linarith [h.2.2 p.1, p.2]
    linarith
  --> p : ¬(r < R ∧ R ≤ eta);  q : 0 < r
  --> a : 0 ≤ lows 1 0 r R + lows (-1) 1 r R - (1 / r - eta * rinv r R ^ 2)
  · have := one_div_le_one_div_of_le q h.2.1
    --> this : 1 / x ≤ 1 / r
    have : eta * rinv r R ^ 2 ≤ eta * (1 / x ^ 2) := by rw [← one_div_pow]; /-> ⊢ eta * rinv r R ^ 2 ≤ eta * (1 / x) ^ 2 -/ gcongr
    linarith
  --> p : ¬(r < R ∧ R ≤ eta);  q : ¬0 < r
  --> a : 0 ≤ lows 1 0 r R + lows (-1) 1 r R - (lows 1 0 r R + lows (-1) 1 r R + 1)
  · linarith
lemma ptB (H : Cell.Facts) {x : ℝ} (hx : 0 < x) (u v : ℝ) :
    2 * (u * v) - gs 2 x * u ^ 2 ≤ (1 / x + shift - gs 0 x) * v ^ 2 := by
  obtain ⟨r, R, h, -, b, -, d⟩ := cell_ex H hx
  --> r R : ℝ;  h : In r R x;  b : 0 < cellB r R;  d : rinv r R ≤ 1 / x
  have h1 := lows_le 1 2 h; have h2 := lows_le (-1) 0 h
  --> h1 : lows 1 2 r R ≤ 1 * gs 2 x;  h2 : lows (-1) 0 r R ≤ -1 * gs 0 x
  obtain ⟨b, c⟩ := lt_min_iff.1 b
  --> b : 0 < lows 1 2 r R;  c : 0 < lows 1 2 r R * (rinv r R + shift + lows (-1) 0 r R) - 1
  have : 0 < rinv r R + shift + lows (-1) 0 r R := by by_contra! n; /-> n : rinv r R + shift + lows (-1) 0 r R ≤ 0  ⊢ False -/ nlinarith
  have p : 0 < gs 2 x := by linarith
  have : 1 ≤ gs 2 x * (1 / x + shift - gs 0 x) :=
    le_trans (by linarith) (mul_le_mul (a := lows 1 2 r R) (by linarith) (by linarith) this.le p.le)
  refine le_of_mul_le_mul_left ?_ p
  --> ⊢ gs 2 x * (2 * (u * v) - gs 2 x * u ^ 2) ≤ gs 2 x * ((1 / x + shift - gs 0 x) * v ^ 2)
  nlinarith [sq_nonneg (gs 2 x * u - v), mul_le_mul_of_nonneg_right this (sq_nonneg v)]
end B
end
end

-- Module Rad
def Rad.Facts : Prop :=
  (∀ «z» : ℕ, «z» < (3 : ℕ) → (∀ «a» : ℕ, «a» < (3 : ℕ) → (((0 : ℝ) < (Numerics.«ta» «z» «a»)) ∧ (((Numerics.«nnod» «z» «a» (7 : ℕ)) = (0 : ℕ)) ∧ (∀ «l» : ℕ, «l» < (8 : ℕ) → (((Numerics.«rr» «z» «a» «l» (0 : ℕ)) = (0 : ℝ)) ∧ (((0 : ℝ) ≤ (Numerics.«rg» «z» «a» «l» … (the rest restates the numerics in Lean)
section
open Finset Numerics QM Real
noncomputable section
namespace B
def vr (z a : ℕ) (r : ℝ) : ℝ := ka z a + chg a * gs 1 r + tv z a * exp (-0.1 * r ^ 2)
@[fun_prop] lemma vr_cont (z a) : Continuous (vr z a) := by unfold vr; /-> ⊢ Continuous fun r => ka z a + chg a * gs 1 r + tv z a * rexp (-0.1 * r ^ 2) -/ fun_prop
lemma vlow_le (z a) {r R x} (h : In r R x) : vlow z a r R ≤ vr z a x :=
  add_le_add (add_le_add le_rfl (lows_le _ _ h)) (lowc_le _ (by norm_num) h)
def rd (t L : ℝ) (v f : ℝ → ℝ) (r : ℝ) := t * ((r ^ 2 * deriv f r ^ 2 + L * f r ^ 2) / 2) + r ^ 2 * v r * f r ^ 2
lemma rd_int (t L) {v f : ℝ → ℝ} (hv : Continuous v) (hf : Test f) : Integrable (rd t L v f) := by
  have := hf.smooth.continuous; have := hf.smooth.continuous_deriv (by simp)
  --> this✝ : Continuous f;  this : Continuous (deriv f)
  refine Continuous.integrable_of_hasCompactSupport (by unfold rd; fun_prop) ?_
  --> ⊢ HasCompactSupport (rd t L v f)
  have a := hf.compact; have b := a.deriv
  --> a : HasCompactSupport f;  b : HasCompactSupport (deriv f)
  rw [hasCompactSupport_iff_eventuallyEq] at *
  --> a : f =ᶠ[Filter.coclosedCompact ℝ] 0;  b : deriv f =ᶠ[Filter.coclosedCompact ℝ] 0
  --> ⊢ rd t L v f =ᶠ[Filter.coclosedCompact ℝ] 0
  filter_upwards [a, b] with x a b; /-> x : ℝ;  a : f x = 0 x;  b : deriv f x = 0 x  ⊢ rd t L v f x = 0 x -/ simp_all [rd]
lemma rcell_le {t L r R g h w : ℝ} {v f : ℝ → ℝ} (hv : Continuous v) (hf : Test f) (ht : 0 < t) (h0 : 0 ≤ r) (h1 : r < R)
    (hw : ∀ x, In r R x → w ≤ v x) (H : 0 ≤ rcell t L r R g h w) :
    t / 2 * (R * h * f R ^ 2) - t / 2 * (r * g * f r ^ 2) ≤ ∫ x in r..R, rd t L v f x := by
  simp only [rcell] at H
  --> H : 0 ≤ t * L + 2 * min (r ^ 2 * w) (R ^ 2 * w) - t * max (g + g ^ 2 + r * ((h - g) / (R - r))) (h + h ^ 2 + R * ((h - g) / (R - r)))
  have e : h = g + (h-g)/(R-r) * (R-r) := by have := (sub_pos.2 h1).ne'; field_simp; /-> this : R - r ≠ 0  ⊢ h = g + (h - g) -/ ring
  generalize (h-g)/(R-r) = s at *
  --> s : ℝ
  --> H : 0 ≤ t * L + 2 * min (r ^ 2 * w) (R ^ 2 * w) - t * max (g + g ^ 2 + r * s) (h + h ^ 2 + R * s)
  --> e : h = g + s * (R - r)
  have d (x : ℝ) := (((hasDerivAt_id' x).fun_mul ((((hasDerivAt_id' x).sub_const r).const_mul s).const_add g)).fun_mul
    ((hf.smooth.differentiable (by simp) x).hasDerivAt.fun_pow 2)).const_mul (t/2)
  --> d : ∀ (x : ℝ), HasDerivAt (fun y => t / 2 * (y * (g + s * (y - r)) * f y ^ 2)) (t / 2 * ((1 * (g + s * (x - r)) + x * (s * 1)) * f x ^ 2 + x * (g + s * (x - r)) * (↑2 * f x ^ (2 - 1) * deriv f x))) x
  have := intervalIntegral.sub_le_integral_of_hasDeriv_right_of_le h1.le (fun x _ => (d x).continuousAt.continuousWithinAt)
    (fun x _ => (d x).hasDerivWithinAt) (rd_int t L hv hf).integrableOn (by
      --> ⊢ ∀ x ∈ Set.Ioo r R, t / 2 * ((1 * (g + s * (x - r)) + x * (s * 1)) * f x ^ 2 + x * (g + s * (x - r)) * (↑2 * f x ^ (2 - 1) * deriv f x)) ≤ rd t L v f x
      rintro x ⟨a, b⟩
      --> x : ℝ;  a : r < x;  b : x < R
      have p : min (r^2*w) (R^2*w) ≤ x^2 * v x := by
        refine le_trans ?_ (mul_le_mul_of_nonneg_left (hw x ⟨h0, a.le, fun _ => b.le⟩) (sq_nonneg x))
        --> ⊢ min (r ^ 2 * w) (R ^ 2 * w) ≤ x ^ 2 * w
        rcases le_total 0 w with c | c
        --> c : 0 ≤ w
        · exact min_le_of_left_le (by gcongr)
        --> c : w ≤ 0
        · exact min_le_of_right_le (mul_le_mul_of_nonpos_right (by nlinarith) c)
      have q : (g+s*(x-r)) + (g+s*(x-r))^2 + x*s ≤ max (g+g^2+r*s) (h+h^2+R*s) := by
        have u := le_max_left (g+g^2+r*s) (h+h^2+R*s); have u' := le_max_right (g+g^2+r*s) (h+h^2+R*s)
        --> u : g + g ^ 2 + r * s ≤ max (g + g ^ 2 + r * s) (h + h ^ 2 + R * s)
        --> u' : h + h ^ 2 + R * s ≤ max (g + g ^ 2 + r * s) (h + h ^ 2 + R * s)
        generalize max (g+g^2+r*s) (h+h^2+R*s) = m at *
        --> m : ℝ;  H : 0 ≤ t * L + 2 * min (r ^ 2 * w) (R ^ 2 * w) - t * m;  u : g + g ^ 2 + r * s ≤ m
        --> u' : h + h ^ 2 + R * s ≤ m  ⊢ g + s * (x - r) + (g + s * (x - r)) ^ 2 + x * s ≤ m
        rw [← sub_pos] at a b h1
        --> h1 : 0 < R - r;  a : 0 < x - r;  b : 0 < R - x
        refine le_of_mul_le_mul_left ?_ h1
        --> ⊢ (R - r) * (g + s * (x - r) + (g + s * (x - r)) ^ 2 + x * s) ≤ (R - r) * m
        have : 0 ≤ s^2*(x-r)*(R-x)*(R-r) := by positivity
        subst e
        --> u' : g + s * (R - r) + (g + s * (R - r)) ^ 2 + R * s ≤ m
        linarith [mul_le_mul_of_nonneg_left u b.le, mul_le_mul_of_nonneg_left u' a.le]
      have q' : 0 ≤ t*L + 2*(x^2*v x) - t*((g+s*(x-r)) + (g+s*(x-r))^2 + x*s) := by
        linarith [mul_le_mul_of_nonneg_left q ht.le]
      have := mul_nonneg q' (sq_nonneg (f x))
      --> this : 0 ≤ (t * L + 2 * (x ^ 2 * v x) - t * (g + s * (x - r) + (g + s * (x - r)) ^ 2 + x * s)) * f x ^ 2
      have := mul_nonneg ht.le (sq_nonneg (x * deriv f x - (g+s*(x-r)) * f x))
      --> this : 0 ≤ t * (x * deriv f x - (g + s * (x - r)) * f x) ^ 2
      simp [rd]; /-> ⊢ t / 2 * ((g + s * (x - r) + x * s) * f x ^ 2 + x * (g + s * (x - r)) * (2 * f x * deriv f x)) ≤ t * ((x ^ 2 * deriv f x ^ 2 + L * f x ^ 2) / 2) + x ^ 2 * v x * f x ^ 2 -/ linarith)
  --> this : t / 2 * (R * (g + s * (R - r)) * f R ^ 2) - t / 2 * (r * (g + s * (r - r)) * f r ^ 2) ≤ ∫ (y : ℝ) in r..R, rd t L v f y
  simpa [← e] using this
lemma rad_nn (H : Rad.Facts) {z a l} (hz : z < 3) (ha : a < 3) (hl : l < 8) {f : ℝ → ℝ} (hf : Test f)
    (hn : ∀ j < nnod z a l, f (rr z a l (nod z a l j)) = 0) : 0 ≤ radialEnergy (fun _ => ta z a) (vr z a) l f := by
  obtain ⟨ht, -, H⟩ := H.1 z hz a ha
  --> ht : 0 < ta z a
  --> H : ∀ l < 8, rr z a l 0 = 0 ∧ 0 ≤ rg z a l (rn z a l) ∧ 0 ≤ vlow z a (rr z a l (rn z a l)) 0 ∧ ∀ i < rn z a l, rr z a l i < rr z a l (i + 1) ∧ 0 ≤ rcell (ta z a) (↑l * (↑l + 1)) (rr z a l i) (rr z a l (i + 1)) (rg0 z a l i) (rg z a l (i + 1)) (vlow z a (rr z a l i) (rr z a l (i + 1)))
  obtain ⟨h0, h1, h2, H⟩ := H l hl
  --> h0 : rr z a l 0 = 0;  h1 : 0 ≤ rg z a l (rn z a l);  h2 : 0 ≤ vlow z a (rr z a l (rn z a l)) 0
  --> H : ∀ i < rn z a l, rr z a l i < rr z a l (i + 1) ∧ 0 ≤ rcell (ta z a) (↑l * (↑l + 1)) (rr z a l i) (rr z a l (i + 1)) (rg0 z a l i) (rg z a l (i + 1)) (vlow z a (rr z a l i) (rr z a l (i + 1)))
  have I := rd_int (ta z a) (l*(l+1)) (vr_cont z a) hf
  --> I : Integrable (rd (ta z a) (↑l * (↑l + 1)) (vr z a) f) volume
  have : ∀ i ≤ rn z a l, 0 ≤ rr z a l i ∧ ta z a / 2 * (rr z a l i * rg z a l i * f (rr z a l i) ^ 2) ≤ ∫ x in 0..rr z a l i, rd (ta z a) (l*(l+1)) (vr z a) f x := by
    intro i; induction i with
    --> ⊢ 0 ≤ rn z a l → 0 ≤ rr z a l 0 ∧ ta z a / 2 * (rr z a l 0 * rg z a l 0 * f (rr z a l 0) ^ 2) ≤ ∫ (x : ℝ) in 0..rr z a l 0, …
    | zero => simp [h0]
    | succ i ih =>
      --> i : ℕ
      --> ih : i ≤ rn z a l → 0 ≤ rr z a l i ∧ ta z a / 2 * (rr z a l i * rg z a l i * f (rr z a l i) ^ 2) ≤ ∫ (x : ℝ) in 0..rr z a l i, rd (ta z a) (↑l * (↑l + 1)) (vr z a) f x
      --> ⊢ i + 1 ≤ rn z a l → 0 ≤ rr z a l (i + 1) ∧ ta z a / 2 * (rr z a l (i + 1) * rg z a l (i + 1) * f (rr z a l (i + 1)) ^ 2) ≤ ∫ (x : ℝ) in 0..rr z a l (i + 1), …
      intro hi
      --> hi : i + 1 ≤ rn z a l
      obtain ⟨p, q⟩ := ih (by omega); obtain ⟨r, s⟩ := H i hi
      --> p : 0 ≤ rr z a l i
      --> q : ta z a / 2 * (rr z a l i * rg z a l i * f (rr z a l i) ^ 2) ≤ ∫ (x : ℝ) in 0..rr z a l i, rd (ta z a) (↑l * (↑l + 1)) (vr z a) f x
      --> r : rr z a l i < rr z a l (i + 1)
      --> s : 0 ≤ rcell (ta z a) (↑l * (↑l + 1)) (rr z a l i) (rr z a l (i + 1)) (rg0 z a l i) (rg z a l (i + 1)) (vlow z a (rr z a l i) (rr z a l (i + 1)))
      have := rcell_le (vr_cont z a) hf ht p r (fun x => vlow_le z a) s
      --> this : ta z a / 2 * (rr z a l (i + 1) * rg z a l (i + 1) * f (rr z a l (i + 1)) ^ 2) - ta z a / 2 * (rr z a l i * rg0 z a l i * f (rr z a l i) ^ 2) ≤ ∫ (x : ℝ) in rr z a l i..rr z a l (i + 1), rd (ta z a) (↑l * (↑l + 1)) (vr z a) f x
      have e : rg0 z a l i * f (rr z a l i) ^ 2 = rg z a l i * f (rr z a l i) ^ 2 := by
        rw [rg0, add_mul, sum_mul, sum_eq_zero, add_zero]
        --> ⊢ ∀ x ∈ range (nnod z a l), (if nod z a l x = i then 2048 else 0) * f (rr z a l i) ^ 2 = 0
        intro j hj; split_ifs with c
        --> j : ℕ;  hj : j ∈ range (nnod z a l);  c : nod z a l j = i  ⊢ 2048 * f (rr z a l i) ^ 2 = 0
        · simp [← c, hn j (mem_range.1 hj)]
        --> j : ℕ;  hj : j ∈ range (nnod z a l);  c : ¬nod z a l j = i  ⊢ 0 * f (rr z a l i) ^ 2 = 0
        · simp
      rw [← intervalIntegral.integral_add_adjacent_intervals (b := rr z a l i) I.intervalIntegrable I.intervalIntegrable]
      --> ⊢ 0 ≤ rr z a l (i + 1) ∧ … ≤ (∫ (x : ℝ) in 0..rr z a l i, …) + ∫ (x : ℝ) in rr z a l i..rr z a l (i + 1), rd (ta z a) (↑l * (↑l + 1)) (vr z a) f x
      exact ⟨by linarith, by rw [mul_assoc _ (rg0 ..), e] at this; /-> this : … - ta z a / 2 * (rr z a l i * (rg z a l i * f (rr z a l i) ^ 2)) ≤ …  ⊢ ta z a / 2 * (rr z a l (i + 1) * rg z a l (i + 1) * f (rr z a l (i + 1)) ^ 2) ≤ (∫ (x : ℝ) in 0..rr z a l i, rd (ta z a) (↑l * (↑l + 1)) (vr z a) f x) + ∫ (x : ℝ) in rr z a l i..rr z a l (i + 1), rd (ta z a) (↑l * (↑l + 1)) (vr z a) f x -/ linarith⟩
  obtain ⟨p, q⟩ := this _ le_rfl
  --> p : 0 ≤ rr z a l (rn z a l)
  --> q : ta z a / 2 * (rr z a l (rn z a l) * rg z a l (rn z a l) * f (rr z a l (rn z a l)) ^ 2) ≤ ∫ (x : ℝ) in 0..rr z a l (rn z a l), rd (ta z a) (↑l * (↑l + 1)) (vr z a) f x
  change 0 ≤ ∫ x in Set.Ioi 0, rd (ta z a) (l*(l+1)) (vr z a) f x
  rw [← intervalIntegral.integral_interval_add_Ioi (b := rr z a l (rn z a l)) I.integrableOn I.integrableOn]
  --> ⊢ 0 ≤ (∫ (x : ℝ) in 0..rr z a l (rn z a l), …) + ∫ (x : ℝ) in Set.Ioi (rr z a l (rn z a l)), rd (ta z a) (↑l * (↑l + 1)) (vr z a) f x ∂volume
  refine add_nonneg (le_trans (by positivity) q) (setIntegral_nonneg measurableSet_Ioi fun x hx => ?_)
  --> x : ℝ;  hx : x ∈ Set.Ioi (rr z a l (rn z a l))  ⊢ 0 ≤ rd (ta z a) (↑l * (↑l + 1)) (vr z a) f x
  have := h2.trans (vlow_le z a ⟨p, le_of_lt hx, fun c => absurd p c.not_ge⟩)
  --> this : 0 ≤ vr z a x
  unfold rd; /-> ⊢ 0 ≤ ta z a * ((x ^ 2 * deriv f x ^ 2 + ↑l * (↑l + 1) * f x ^ 2) / 2) + x ^ 2 * vr z a x * f x ^ 2 -/ positivity
def QF (t : ℝ) (V f g : Space → ℝ) : ℝ := t * form₁ (fun _ => 0) f g + ∫ x, V x * (f x * g x)
lemma QF_form (t) {V : Space → ℝ} (h : Weight V) : IsForm Trial (QF t V) :=
  ((isL2Form_form₁ (Weight.const 0)).toIsForm.mul t).add (isForm_potential h)
lemma QF_self (t V) {f : Space → ℝ} (hf : Trial f) : QF t V f f = t * ((∫ x, gradSq f x) / 2) + ∫ x, V x * f x ^ 2 := by
  simp [QF, form₁_self (Weight.const 0) hf, sq]
lemma gs_slow (y) {E : Type*} [NormedAddCommGroup E] [NormedSpace ℝ E] [MeasurableSpace E] [BorelSpace E] [FiniteDimensional ℝ E] (f : E → ℝ) (hf : Measurable f) : Slow fun x => gs y (f x) := by
  have := fun k => slow_g (ga_nn y k) f hf
  --> this : ∀ (k : ℕ), Slow fun x => rexp (-ga y k * f x ^ 2)
  exact Slow.sum _ fun k _ => (this k).const_mul _
def Va (z a : ℕ) (x : Space) := vr z a ‖x - ax (cz a)‖
@[fun_prop] lemma Va_slow (z a) : Slow (Va z a) :=
  ((Slow.const _).add ((gs_slow 1 _ (by fun_prop)).const_mul _)).add ((slow_g (by norm_num) _ (by fun_prop)).const_mul _)
lemma count (H : Rad.Facts) {z a} (hz : z < 3) (ha : a < 3) : IndexLE Trial (fun f => QF (ta z a) (Va z a) f f) (fn z a) := by
  obtain ⟨ht, h7, -⟩ := H.1 z hz a ha
  --> ht : 0 < ta z a;  h7 : nnod z a 7 = 0
  have W : Weight fun x => (ta z a)⁻¹ * Va z a x := by fun_prop
  have e (f) (hf : Trial f) : QF (ta z a) (Va z a) f f = ta z a * form₁ (fun x => (ta z a)⁻¹ * Va z a x) f f := by
    rw [QF_self _ _ hf, form₁_self W hf]; simp only [mul_assoc, integral_const_mul]; /-> ⊢ ta z a * ((∫ (x : Space), gradSq f x) / 2) + ∫ (x : Space), Va z a x * f x ^ 2 = ta z a * ((∫ (x : Space), gradSq f x) / 2 + (ta z a)⁻¹ * ∫ (a_1 : Space), Va z a a_1 * f a_1 ^ 2) -/ field_simp
  refine IndexLE.mono (fewBelow_trial (ρ := 0) W ?_) fun f hf => ⟨hf, fun h => by rw [e f hf]; /-> f : Space → ℝ;  hf : Trial f;  h : 0 ≤ form₁ (fun x => (ta z a)⁻¹ * Va z a x) f f - 0 * ∫ (x : Space), f x ^ 2  ⊢ 0 ≤ ta z a * form₁ (fun x => (ta z a)⁻¹ * Va z a x) f f -/ exact mul_nonneg ht.le (by simpa using h)⟩
  --> ⊢ FewBelow Test (form₁ fun x => (ta z a)⁻¹ * Va z a x) 0 (fn z a)
  refine IndexLE.of_conditions (isL2Form_form₁ W).test.toIsSubspace ((range 7).sigma fun l : ℕ => Icc (-l : ℤ) l ×ˢ range (nnod z a l))
    (fun q f => partialWave (ax (cz a)) q.1 q.2.1 f (rr z a q.1 (nod z a q.1 q.2.2))) ?_ ?_ ?_
  --> ⊢ ∀ a_1 ∈ (range 7).sigma fun l => Icc (-↑l) ↑l ×ˢ range (nnod z a l), LinearOn Test fun f => partialWave (ax (cz a)) a_1.fst a_1.snd.1 f (rr z a a_1.fst (nod z a a_1.fst a_1.snd.2))
  · intro q _ t f g hf hg
    --> q : (_ : ℕ) × ℤ × ℕ;  a✝ : q ∈ (range 7).sigma fun l => Icc (-↑l) ↑l ×ˢ range (nnod z a l);  t : ℝ
    --> f g : Space → ℝ;  hf : Test f;  hg : Test g
    --> ⊢ (fun f => partialWave (ax (cz a)) q.fst q.snd.1 f (rr z a q.fst (nod z a q.fst q.snd.2))) (t • f + g) = t * (fun f => partialWave (ax (cz a)) q.fst q.snd.1 f (rr z a q.fst (nod z a q.fst q.snd.2))) f + (fun f => partialWave (ax (cz a)) q.fst q.snd.1 f (rr z a q.fst (nod z a q.fst q.snd.2))) g
    have := hf.smooth.continuous; have := hg.smooth.continuous
    --> this✝ : Continuous f;  this : Continuous g
    simp only [partialWave, Pi.add_apply, Pi.smul_apply, smul_eq_mul, mul_add, mul_left_comm _ t]
    rw [integral_add, integral_const_mul] <;> exact integrable_solidAngle (by fun_prop)
  --> ⊢ #((range 7).sigma fun l => Icc (-↑l) ↑l ×ˢ range (nnod z a l)) ≤ fn z a
  · rw [card_sigma]; refine sum_le_sum fun l _ => ?_
    --> l : ℕ;  x✝ : l ∈ range 7  ⊢ #(Icc (-↑l) ↑l ×ˢ range (nnod z a l)) ≤ (2 * l + 1) * nnod z a l
    simp only [card_product, card_range, Int.card_Icc]; gcongr; /-> ⊢ (↑l + 1 - -↑l).toNat ≤ 2 * l + 1 -/ omega
  --> ⊢ ∀ (f : Space → ℝ), Test f → (∀ a_2 ∈ (range 7).sigma fun l => Icc (-↑l) ↑l ×ˢ range (nnod z a l), partialWave (ax (cz a)) a_2.fst a_2.snd.1 f (rr z a a_2.fst (nod z a a_2.fst a_2.snd.2)) = 0) → 0 ≤ form₁ (fun x => (ta z a)⁻¹ * Va z a x) f f - 0 * ∫ (x : Space), f x ^ 2
  · intro f hf h
    --> f : Space → ℝ;  hf : Test f
    --> h : ∀ a_1 ∈ (range 7).sigma fun l => Icc (-↑l) ↑l ×ˢ range (nnod z a l), partialWave (ax (cz a)) a_1.fst a_1.snd.1 f (rr z a a_1.fst (nod z a a_1.fst a_1.snd.2)) = 0
    have := sum_radialEnergy_le (w := fun _ => ta z a) (v := vr z a) (ax (cz a)) 7 hf (fun _ _ => ht.le) (locallyIntegrable_const _)
      (Continuous.locallyIntegrable (by fun_prop)) (by fun_prop) (vr_cont z a).measurable (fun R hR => rad_nn H hz ha (by norm_num) hR (by simp [h7]))
    --> this : ∑ l ∈ range 7, ∑ m ∈ Icc (-↑l) ↑l, radialEnergy (fun x => ta z a) (vr z a) l (partialWave (ax (cz a)) l m f) ≤ ∫ (x : Space), ta z a * (gradSq f x / 2) + vr z a ‖x - ax (cz a)‖ * f x ^ 2
    have p := le_trans (sum_nonneg fun l hl => sum_nonneg fun m hm => rad_nn H hz ha (by have := mem_range.1 hl; omega) (test_partialWave hf _ l m)
      fun j hj => h ⟨l, m, j⟩ (mem_sigma.2 ⟨hl, mem_product.2 ⟨hm, mem_range.2 hj⟩⟩)) this
    --> p : 0 ≤ ∫ (x : Space), ta z a * (gradSq f x / 2) + vr z a ‖x - ax (cz a)‖ * f x ^ 2
    change 0 ≤ ∫ x, ta z a * (gradSq f x / 2) + Va z a x * f x ^ 2 at p
    rw [integral_add (by unfold gradSq; fun_prop) (by fun_prop), integral_const_mul, integral_div, ← QF_self _ _ hf.trial, e f hf.trial] at p
    --> p : 0 ≤ ta z a * form₁ (fun x => (ta z a)⁻¹ * Va z a x) f f
    simpa using nonneg_of_mul_nonneg_right p ht
end B
end
end

-- Module Gram
section
open Finset Numerics QM Real
noncomputable section
namespace B
lemma pa_nn (y k) : 0 ≤ pa y k := by unfold pa; split_ifs; /-> h✝ : y = 0  ⊢ 0 ≤ 0 -/ exacts [le_rfl, by norm_num, ga_nn ..]
def Pot (y : ℕ) (x : Space) : ℝ := ∑ k ∈ range (pn y), pc y k * G (pa y k) (pz y) x
@[fun_prop] lemma Pot_slow (y) : Slow (Pot y) := Slow.sum _ fun k _ => (slow_g (pa_nn y k) _ (by fun_prop)).const_mul _
@[simp] lemma Pot0 (x) : Pot 0 x = 1 := by simp [Pot, pn, pc, pa, G]
lemma sg_mul (s t i j k i' j' k' x) : sg s i j k x * sg t i' j' k' x = kf (sa s) (sz s) (sa t) (sz t) * mg (sa s + sa t) (cen (sa s) (sz s) (sa t) (sz t)) (i+i') (j+j') (k+k') x := by
  have := G_mul (.inl (add_pos (sa_pos s) (sa_pos t))) (sz s) (sz t) x
  --> this : G (sa s) (sz s) x * G (sa t) (sz t) x = kf (sa s) (sz s) (sa t) (sz t) * G (sa s + sa t) (cen (sa s) (sz s) (sa t) (sz t)) x
  unfold sg mg; /-> ⊢ x.ofLp 0 ^ i * x.ofLp 1 ^ j * x.ofLp 2 ^ k * G (sa s) (sz s) x * (x.ofLp 0 ^ i' * x.ofLp 1 ^ j' * x.ofLp 2 ^ k' * G (sa t) (sz t) x) = kf (sa s) (sz s) (sa t) (sz t) * (x.ofLp 0 ^ (i + i') * x.ofLp 1 ^ (j + j') * x.ofLp 2 ^ (k + k') * G (sa s + sa t) (cen (sa s) (sz s) (sa t) (sz t)) x) -/ linear_combination x 0 ^ (i+i') * x 1 ^ (j+j') * x 2 ^ (k+k') * this
lemma Pot_mul (y w x) : Pot y x * Pot w x = ∑ k ∈ range (pn y), ∑ l ∈ range (pn w), qc y w k l * G (qa y w k l) (qz y w k l) x := by
  rw [Pot, Pot, sum_mul_sum]; refine sum_congr rfl fun k _ => sum_congr rfl fun l _ => ?_
  --> k : ℕ;  x✝¹ : k ∈ range (pn y);  l : ℕ;  x✝ : l ∈ range (pn w)
  --> ⊢ pc y k * G (pa y k) (pz y) x * (pc w l * G (pa w l) (pz w) x) = qc y w k l * G (qa y w k l) (qz y w k l) x
  have := pa_nn y k; have := pa_nn w l
  --> this✝ : 0 ≤ pa y k;  this : 0 ≤ pa w l
  rw [mul_mul_mul_comm, G_mul (by grind)]
  --> ⊢ pc y k * pc w l * (kf (pa y k) (pz y) (pa w l) (pz w) * G (pa y k + pa w l) (cen (pa y k) (pz y) (pa w l) (pz w)) x) = …
  unfold qc qz qa kf0; split_ifs with h
  --> h : pa y k + pa w l = 0  ⊢ … = pc y k * pc w l * 1 * G (pa y k + pa w l) 0 x
  · simp [h, kf, G]
  --> h : ¬pa y k + pa w l = 0
  --> ⊢ … = pc y k * pc w l * kf (pa y k) (pz y) (pa w l) (pz w) * G (pa y k + pa w l) (cen (pa y k) (pz y) (pa w l) (pz w)) x
  · ring
lemma M0_eq (y w s t i j k i' j' k') : ∫ x, (Pot y x * Pot w x) * (sg s i j k x * sg t i' j' k' x) =
    dm2 (i+i') (j+j') * M0 y w s t ((i+i')/2+(j+j')/2) (k+k') := by
  simp only [sg_mul, Pot_mul, M0, sum_mul, mul_sum]
  have ha := add_pos (sa_pos s) (sa_pos t)
  --> ha : 0 < sa s + sa t  ⊢ (long)
  generalize sa s + sa t = a at *
  --> a : ℝ;  ha : 0 < a  ⊢ (long)
  have hp (k l) : 0 < a + qa y w k l := add_pos_of_pos_of_nonneg ha (add_nonneg (pa_nn ..) (pa_nn ..))
  have e (c d A B m n o k l x) : c * G (qa y w k l) B x * (d * mg a A m n o x) = c * d * kf a A (qa y w k l) B * mg (a + qa y w k l) (cen a A (qa y w k l) B) m n o x := by
    unfold mg; /-> ⊢ c * G (qa y w k l) B x * (d * (x.ofLp 0 ^ m * x.ofLp 1 ^ n * x.ofLp 2 ^ o * G a A x)) = c * d * kf a A (qa y w k l) B * (x.ofLp 0 ^ m * x.ofLp 1 ^ n * x.ofLp 2 ^ o * G (a + qa y w k l) (cen a A (qa y w k l) B) x) -/ linear_combination c*d*x 0^m*x 1^n*x 2^o * G_mul (.inl (hp k l)) A B x
  have I (c A m n o k l) := (mg_trial (hp k l) A m n o).rapid.integrable.const_mul c
  --> I : ∀ (c A : ℝ) (m n o k l : ℕ), Integrable (fun x => c * mg (a + qa y w k l) A m n o x) volume
  --> ⊢ (long)
  simp only [e]
  rw [integral_finsetSum _ fun k _ => integrable_finsetSum _ fun l _ => I ..]; refine sum_congr rfl fun k _ => ?_
  --> x✝ : k ∈ range (pn y)  ⊢ (long)
  rw [integral_finsetSum _ fun k _ => I ..]; refine sum_congr rfl fun l _ => ?_
  --> l : ℕ;  x✝ : l ∈ range (pn w)  ⊢ (long)
  rw [integral_const_mul, mg_int (hp k l)]; simp only [mterm, dm2]; ring
lemma M3_eq : M3 = M0 := by
  funext y w s t n j
  --> y w s t n j : ℕ  ⊢ M3 y w s t n j = M0 y w s t n j
  have f (a A b B : ℝ) : mfast a (a*A) b B n j = mom j (1/(2*(a+b))) (cen a A b B) * (1/(2*(a+b)))^n := by
    simp only [mfast]; split_ifs with h
    --> h : j = 0
    --> ⊢ (1 / (2 * (a + b))) ^ n = mom j (1 / (2 * (a + b))) (cen a A b B) * (1 / (2 * (a + b))) ^ n
    · simp [h, mom_eq, mo]
    --> h : ¬j = 0
    --> ⊢ mom j (1 / (2 * (a + b))) ((a * A + b * B) * (1 / (2 * (a + b)) + 1 / (2 * (a + b)))) * (1 / (2 * (a + b))) ^ n = …
    · congr 2; unfold cen; generalize a+b = p; /-> p : ℝ  ⊢ (a * A + b * B) * (1 / (2 * p) + 1 / (2 * p)) = (a * A + b * B) / p -/ ring
  simp only [M3]; split_ifs with h
  --> h : mdec (menc s t y w) 0 = s ∧ mdec (menc s t y w) 1 = t ∧ mdec (menc s t y w) 2 = y ∧ mdec (menc s t y w) 3 = w
  --> ⊢ kf (sa s) (sz s) (sa t) (sz t) * M2 (menc s t y w) y w n j = M0 y w s t n j
  · simp only [M2, f, M0, mct, mea, meA, h, mcf, mterm]
    exact congrArg _ (sum_congr rfl fun _ _ => sum_congr rfl fun _ _ => by ring)
  --> h : ¬(mdec (menc s t y w) 0 = s ∧ mdec (menc s t y w) 1 = t ∧ mdec (menc s t y w) 2 = y ∧ mdec (menc s t y w) 3 = w)
  --> ⊢ M0 y w s t n j = M0 y w s t n j
  · rfl
lemma AI_eq (y w s t i j k i' j' k') : ∫ x, (Pot y x * sg s i j k x) * (Pot w x * sg t i' j' k' x) = AI y w s t (i+i') (j+j') (k+k') := by
  have : M1 = M0 := by funext y w s t n j; unfold M1 Mt; rw [M3_eq]; /-> n : ℕ  ⊢ (if mok y w s t n j = 1 then if mok y w s t n j = 1 then M0 y w s t n j else 0 else M0 y w s t n j) = M0 y w s t n j -/ split_ifs <;> rfl
  rw [AI, this, ← M0_eq]; congr 1; funext x
  --> x : Space  ⊢ … = Pot (min y w) x * Pot (max y w) x * (sg (min s t) i j k x * sg (max s t) i' j' k' x)
  rcases le_total y w with a | a <;> rcases le_total s t with b | b <;>
    simp only [min_eq_left, max_eq_right, min_eq_right, max_eq_left, a, b, sg, mg] <;> ring
def Vo (z o : ℕ) (x : Space) : ℝ := ∑ y ∈ range 5, oc z o y * Pot y x
@[fun_prop] lemma Vo_slow (z o) : Slow (Vo z o) := by unfold Vo; /-> ⊢ Slow fun x => ∑ y ∈ range 5, oc z o y * Pot y x -/ fun_prop
@[simp] lemma Vo0 (z x) : Vo z 0 x = 1 := by simp [Vo, oc]
def op (z o p : ℕ) (x : Space) : ℝ := ∑ t ∈ range (eN o), ec z o p t * (Pot (ey t) x * sg (ps p) (ew (pw p 0) 0 t) (ew (pw p 1) 1 t) (ew (pw p 2) 2 t) x)
@[fun_prop] lemma op_rapid (z o p) : Rapid (op z o p) := by unfold op; /-> ⊢ Rapid fun x => ∑ t ∈ range (eN o), ec z o p t * (Pot (ey t) x * sg (ps p) (ew (pw p 0) 0 t) (ew (pw p 1) 1 t) (ew (pw p 2) 2 t) x) -/ fun_prop
@[simp] lemma op0 (z p x) : op z 0 p x = prim p x := by simp [op, eN, ec, oc, ot, ey, ew, prim]
lemma op_eq (z o p x) : op z o p x = ot z o * (-lap (prim p) x / 2) + Vo z o x * prim p x := by
  by_cases h : o = 0
  --> h : o = 0
  · simp [h, ot]
  --> h : ¬o = 0
  have e (i : ℕ) (f : ℕ → ℝ) : (i:ℝ) * (i-1 : ℕ) * f (if i < 2 then i else i-2) = i * (i-1 : ℕ) * f (i-2) := by
    split_ifs with h
    --> h : i < 2  ⊢ ↑i * ↑(i - 1) * f i = ↑i * ↑(i - 1) * f (i - 2)
    · interval_cases i <;> simp
    --> h : ¬i < 2  ⊢ ↑i * ↑(i - 1) * f (i - 2) = ↑i * ↑(i - 1) * f (i - 2)
    · rfl
  have a := e (pw p 0) fun i => sg (ps p) i (pw p 1) (pw p 2) x
  --> a : ↑(pw p 0) * ↑(pw p 0 - 1) * sg (ps p) (if pw p 0 < 2 then pw p 0 else pw p 0 - 2) (pw p 1) (pw p 2) x = ↑(pw p 0) * ↑(pw p 0 - 1) * sg (ps p) (pw p 0 - 2) (pw p 1) (pw p 2) x
  have b := e (pw p 1) fun i => sg (ps p) (pw p 0) i (pw p 2) x
  --> b : ↑(pw p 1) * ↑(pw p 1 - 1) * sg (ps p) (pw p 0) (if pw p 1 < 2 then pw p 1 else pw p 1 - 2) (pw p 2) x = ↑(pw p 1) * ↑(pw p 1 - 1) * sg (ps p) (pw p 0) (pw p 1 - 2) (pw p 2) x
  have c := e (pw p 2) fun i => sg (ps p) (pw p 0) (pw p 1) i x
  --> c : ↑(pw p 2) * ↑(pw p 2 - 1) * sg (ps p) (pw p 0) (pw p 1) (if pw p 2 < 2 then pw p 2 else pw p 2 - 2) x = ↑(pw p 2) * ↑(pw p 2 - 1) * sg (ps p) (pw p 0) (pw p 1) (pw p 2 - 2) x
  simp [op, eN, h, sum_range_succ, ec, lcf, ey, ew, Vo, prim, sg, mg_lap, -mul_eq_mul_left_iff] at a b c ⊢
  --> a : ↑(pw p 0) * ↑(pw p 0 - 1) * mg (sa (ps p)) (sz (ps p)) (if pw p 0 ≤ 1 then pw p 0 else pw p 0 - 2) (pw p 1) (pw p 2) x = ↑(pw p 0) * ↑(pw p 0 - 1) * mg (sa (ps p)) (sz (ps p)) (pw p 0 - 2) (pw p 1) (pw p 2) x
  --> b : ↑(pw p 1) * ↑(pw p 1 - 1) * mg (sa (ps p)) (sz (ps p)) (pw p 0) (if pw p 1 ≤ 1 then pw p 1 else pw p 1 - 2) (pw p 2) x = ↑(pw p 1) * ↑(pw p 1 - 1) * mg (sa (ps p)) (sz (ps p)) (pw p 0) (pw p 1 - 2) (pw p 2) x
  --> c : ↑(pw p 2) * ↑(pw p 2 - 1) * mg (sa (ps p)) (sz (ps p)) (pw p 0) (pw p 1) (if pw p 2 ≤ 1 then pw p 2 else pw p 2 - 2) x = ↑(pw p 2) * ↑(pw p 2 - 1) * mg (sa (ps p)) (sz (ps p)) (pw p 0) (pw p 1) (pw p 2 - 2) x
  --> ⊢ (long)
  linear_combination -ot z o / 2 * (a+b+c)
def Qo (z o) := QF (ot z o) (Vo z o)
lemma Qo_form (z o) : IsForm Trial (Qo z o) := QF_form _ (Vo_slow z o).weight
lemma op_green (z o p) {f} (hf : Trial f) : ∫ x, op z o p x * f x = Qo z o (prim p) f := by
  have : Rapid fun x => lap (prim p) x := by
    have := mg_trial (sa_pos (ps p))
    --> this : ∀ (A : ℝ) (i j k : ℕ), Trial (mg (sa (ps p)) A i j k)
    simp only [prim, sg, mg_lap]; fun_prop
  have R : Rapid fun x => -lap (prim p) x / 2 := by fun_prop
  rw [Qo, QF, green₁ [] (Weight.const 0) (prim_trial p) hf R.weight (fun x _ => (mg_smooth ..).contDiffAt) (by simp), ← integral_const_mul, ← integral_add (by fun_prop) (by fun_prop)]
  --> ⊢ ∫ (x : Space), op z o p x * f x = ∫ (a : Space), ot z o * (-lap (prim p) a / 2 * f a) + Vo z o a * (prim p a * f a)
  congr 1; funext x; rw [op_eq]; /-> x : Space  ⊢ (ot z o * (-lap (prim p) x / 2) + Vo z o x * prim p x) * f x = ot z o * (-lap (prim p) x / 2 * f x) + Vo z o x * (prim p x * f x) -/ ring
lemma skip0 (a b : ℝ) : (if a = 0 then 0 else a * b) = a * b := by split_ifs <;> simp [*]
lemma OO_eq (z o p u q) : OO z o p u q = ∫ x, op z o p x * op z u q x := by
  unfold op; rw [integral_sum_mul_sum _ _ _ _ (by intros; /-> a✝¹ : i✝ ∈ range (eN o);  a✝ : j✝ ∈ range (eN u)  ⊢ Integrable (fun x => Pot (ey i✝) x * sg (ps p) (ew (pw p 0) 0 i✝) (ew (pw p 1) 1 i✝) (ew (pw p 2) 2 i✝) x * (Pot (ey j✝) x * sg (ps q) (ew (pw q 0) 0 j✝) (ew (pw q 1) 1 j✝) (ew (pw q 2) 2 j✝) x)) volume -/ fun_prop)]
  --> ⊢ OO z o p u q = ∑ i ∈ range (eN o), ∑ j ∈ range (eN u), (ec z o p i * ∫ (x : Space), Pot (ey i) x * sg (ps p) (ew (pw p 0) 0 i) (ew (pw p 1) 1 i) (ew (pw p 2) 2 i) x * (Pot (ey j) x * sg (ps q) (ew (pw q 0) 0 j) (ew (pw q 1) 1 j) (ew (pw q 2) 2 j) x)) * ec z u q j
  simp only [OO, skip0, AI_eq]; simp only [mul_sum]
  exact sum_congr rfl fun _ _ => sum_congr rfl fun _ _ => by ring
lemma OO_zero (z o p u q) (h : pcl p ≠ pcl q) : OO z o p u q = 0 := by
  have a (i t k) (h : k < 2) : ew i k t % 2 = i % 2 := by unfold ew; /-> ⊢ (if t = 5 + k then if i < 2 then i else i - 2 else if t = 8 + k then i + 2 else if k = 2 ∧ t = 11 then i - 1 else if k = 2 ∧ t = 12 then i + 1 else i) % 2 = i % 2 -/ split_ifs <;> omega
  have this (s t) : dm2 (ew (pw p 0) 0 s + ew (pw q 0) 0 t) (ew (pw p 1) 1 s + ew (pw q 1) 1 t) = 0 := by
    have := a (pw p 0) s 0; have := a (pw q 0) t 0; have := a (pw p 1) s 1; have := a (pw q 1) t 1
    --> this✝² : 0 < 2 → ew (pw p 0) 0 s % 2 = pw p 0 % 2;  this✝¹ : 0 < 2 → ew (pw q 0) 0 t % 2 = pw q 0 % 2
    --> this✝ : 1 < 2 → ew (pw p 1) 1 s % 2 = pw p 1 % 2;  this : 1 < 2 → ew (pw q 1) 1 t % 2 = pw q 1 % 2
    refine mul_eq_zero.2 (Or.imp (dm_odd _) (dm_odd _) ?_)
    --> ⊢ (ew (pw p 0) 0 s + ew (pw q 0) 0 t) % 2 = 1 ∨ (ew (pw p 1) 1 s + ew (pw q 1) 1 t) % 2 = 1
    unfold pcl at h; /-> h : pw p 0 % 2 + 2 * (pw p 1 % 2) ≠ pw q 0 % 2 + 2 * (pw q 1 % 2) -/ omega
  simp [OO, AI, this]
lemma O2_eq (z k p q) : O2 z k p q = O0 z k p q := by
  have this (p q) : O1 z k p q = O0 z k p q := by
    unfold O1; split_ifs with h
    --> h : pdec (pcl p) (ploc q) = q ∧ q < NP ∧ (k = 0 ∨ p ≤ q)  ⊢ Ot z k p (ploc q) = O0 z k p q
    · rw [Ot, h.1, if_pos h.2]
    --> h : ¬(pdec (pcl p) (ploc q) = q ∧ q < NP ∧ (k = 0 ∨ p ≤ q))  ⊢ O0 z k p q = O0 z k p q
    · rfl
  simp only [O2, this]; split_ifs with h
  --> h : k = 1 ∧ q < p  ⊢ O0 z k q p = O0 z k p q
  · simp only [O0, h.1, one_mul, OO_eq]; /-> ⊢ ∫ (x : Space), op z (pop q) q x * op z (pop p) p x = ∫ (x : Space), op z (pop p) p x * op z (pop q) q x -/ simp only [mul_comm]
  --> h : ¬(k = 1 ∧ q < p)  ⊢ O0 z k p q = O0 z k p q
  · rfl
def vec (z i : ℕ) (x : Space) := ∑ t ∈ range (vln z i), vco z i t * prim (vof z i + t) x
def Zf (z i : ℕ) (x : Space) := ∑ t ∈ range (vln z i), vco z i t * op z (pop (vof z i + t)) (vof z i + t) x
@[fun_prop] lemma vec_trial (z i) : Trial (vec z i) := by unfold vec; /-> ⊢ Trial fun x => ∑ t ∈ range (vln z i), vco z i t * prim (vof z i + t) x -/ fun_prop
@[fun_prop] lemma Zf_rapid (z i) : Rapid (Zf z i) := by unfold Zf; /-> ⊢ Rapid fun x => ∑ t ∈ range (vln z i), vco z i t * op z (pop (vof z i + t)) (vof z i + t) x -/ fun_prop
lemma Gr_eq (z k i j) : Gr z k i j = ∫ x, (∑ t ∈ range (vln z j), vco z j t * op z (k * pop (vof z j + t)) (vof z j + t) x) * Zf z i x := by
  have this (p) : T1 z k i p = ∑ t ∈ range (vln z i), vco z i t * O0 z k p (vof z i + t) := by
    simp only [T1, skip0, O2_eq]; split_ifs with h
    --> h : vcl z i = 9 ∨ vcl z i = pcl p
    --> ⊢ ∑ x ∈ range (vln z i), vco z i x * O0 z k p (vof z i + x) = ∑ x ∈ range (vln z i), vco z i x * O0 z k p (vof z i + x)
    · rfl
    --> h : ¬(vcl z i = 9 ∨ vcl z i = pcl p)  ⊢ 0 = ∑ x ∈ range (vln z i), vco z i x * O0 z k p (vof z i + x)
    unfold vcl at h; split_ifs at h with g
    --> g : (∑ t ∈ range (vln z i), if pcl (vof z i + t) = pcl (vof z i) then 0 else 1) = 0
    --> h : ¬(pcl (vof z i) = 9 ∨ pcl (vof z i) = pcl p)
    · refine (sum_eq_zero fun t ht => ?_).symm
      --> t : ℕ;  ht : t ∈ range (vln z i)  ⊢ vco z i t * O0 z k p (vof z i + t) = 0
      have := sum_eq_zero_iff.1 g t ht
      --> this : (if pcl (vof z i + t) = pcl (vof z i) then 0 else 1) = 0
      rw [O0, OO_zero, mul_zero]; /-> ⊢ pcl p ≠ pcl (vof z i + t) -/ grind
    --> g : ¬(∑ t ∈ range (vln z i), if pcl (vof z i + t) = pcl (vof z i) then 0 else 1) = 0
    --> h : ¬(9 = 9 ∨ 9 = pcl p)
    · simp at h
  unfold Zf; rw [integral_sum_mul_sum _ _ _ _ (by intros; /-> a✝¹ : i✝ ∈ range (vln z j);  a✝ : j✝ ∈ range (vln z i)  ⊢ Integrable (fun x => op z (k * pop (vof z j + i✝)) (vof z j + i✝) x * op z (pop (vof z i + j✝)) (vof z i + j✝) x) volume -/ fun_prop)]
  --> ⊢ Gr z k i j = ∑ i_1 ∈ range (vln z j), ∑ j_1 ∈ range (vln z i), (vco z j i_1 * ∫ (x : Space), op z (k * pop (vof z j + i_1)) (vof z j + i_1) x * op z (pop (vof z i + j_1)) (vof z i + j_1) x) * vco z i j_1
  simp only [Gr, this, O0, OO_eq, mul_sum]
  --> ⊢ ∑ x ∈ range (vln z j), ∑ i_1 ∈ range (vln z i), vco z j x * (vco z i i_1 * ∫ (x_1 : Space), op z (k * pop (vof z j + x)) (vof z j + x) x_1 * op z (pop (vof z i + i_1)) (vof z i + i_1) x_1) = …
  exact sum_congr rfl fun _ _ => sum_congr rfl fun _ _ => by ring
lemma Gr0 (z i j) : Gr z 0 i j = ∫ x, Zf z i x * vec z j x := by
  simp only [Gr_eq, zero_mul, op0, vec, mul_comm (Zf ..)]
lemma Gr1 (z i j) : Gr z 1 i j = ∫ x, Zf z i x * Zf z j x := by
  simp only [Gr_eq, one_mul, mul_comm (Zf z i _)]; /-> ⊢ ∫ (x : Space), (∑ x_1 ∈ range (vln z j), vco z j x_1 * op z (pop (vof z j + x_1)) (vof z j + x_1) x) * Zf z i x = ∫ (x : Space), Zf z j x * Zf z i x -/ rfl
lemma isum (s : Finset ℕ) (c : ℕ → ℝ) (u : ℕ → Space → ℝ) (f : Space → ℝ) (hu : ∀ i, Rapid (u i)) (hf : Rapid f) :
    ∫ x, (∑ i ∈ s, c i * u i x) * f x = ∑ i ∈ s, c i * ∫ x, u i x * f x := by
  simp only [sum_mul, mul_assoc]; rw [integral_finsetSum _ (by intros; fun_prop)]; /-> ⊢ ∑ i ∈ s, ∫ (a : Space), c i * (u i a * f a) = ∑ i ∈ s, c i * ∫ (x : Space), u i x * f x -/ simp only [integral_const_mul]
lemma Qo_sum (z o) (s : Finset ℕ) (c : ℕ → ℝ) (u : ℕ → Space → ℝ) {f} (hu : ∀ i, Trial (u i)) (hf : Trial f) :
    Qo z o (fun x => ∑ i ∈ s, c i * u i x) f = ∑ i ∈ s, c i * Qo z o (u i) f := by
  rw [← (Qo_form z o).sum_left (fun i _ => hu i) hf]; congr 1; funext x; /-> x : Space  ⊢ ∑ i ∈ s, c i * u i x = (∑ a ∈ s, c a • u a) x -/ simp
lemma Zf_green {z i o} (h : ∀ t < vln z i, pop (vof z i + t) = o) {f} (hf : Trial f) : ∫ x, Zf z i x * f x = Qo z o (vec z i) f := by
  unfold Zf vec; rw [isum _ _ _ _ (fun _ => op_rapid ..) hf.rapid, Qo_sum _ _ _ _ _ (fun _ => prim_trial _) hf]
  --> ⊢ ∑ i_1 ∈ range (vln z i), vco z i i_1 * ∫ (x : Space), op z (pop (vof z i + i_1)) (vof z i + i_1) x * f x = ∑ i_1 ∈ range (vln z i), vco z i i_1 * Qo z o (prim (vof z i + i_1)) f
  exact sum_congr rfl fun t ht => by rw [h t (mem_range.1 ht), op_green _ _ _ hf]
end B
end
end

-- Module One
def One.Facts : Prop :=
  (∀ «z» : ℕ, «z» < (3 : ℕ) → (((0 : ℝ) < (Numerics.«sig» «z»)) ∧ (((Numerics.«ot» «z» (4 : ℕ)) + ((48 : ℝ) * Numerics.«eta»)) ≤ (1 : ℝ)))) ∧
  (∀ «i» : ℕ, «i» < Numerics.«NM» → (∀ «t» : ℕ, «t» < (Numerics.«oln» «i») → ((Numerics.«pop» ((Numerics.«oof» «i») + «t»)) = (0 : … (the rest restates the numerics in Lean)
section
open Finset Numerics QM Real
noncomputable section
namespace B
lemma Vo_a (z) {a} (h : a < 3) : Vo z (a+1) = Va z a := by
  funext x; /-> x : Space  ⊢ Vo z (a + 1) x = Va z a x -/ interval_cases a <;> simp [Vo, Va, vr, sum_range_succ, oc, Pot, pn, pc, pa, pz, gs, G, tv]
lemma Vo_4 (z x) : Vo z 4 x = ∑ a ∈ range 3, Va z a x + sig z := by
  simp [Vo, Va, vr, sum_range_succ, oc, Pot, pn, pc, pa, pz, gs, G, tv, kap]; ring
lemma crude (R : Rad.Facts) (H : One.Facts) {z} (hz : z < 3) {f} (hf : Trial f) :
    sig z * ∫ x, f x ^ 2 ≤ Qo z 4 f f + ∑ a ∈ range 3, ∑ k ∈ range (fn z a), (∫ x, Zf z (fo z a + k) x * f x) ^ 2 := by
  have this (a) (ha : a < 3) : 0 ≤ QF (ta z a) (Va z a) f f + ∑ k ∈ range (fn z a), (∫ x, Zf z (fo z a + k) x * f x) ^ 2 := by
    have e : Qo z (a+1) = QF (ta z a) (Va z a) := by rw [Qo, Vo_a z ha, ot, if_neg (by omega), if_neg (by omega)]; /-> ⊢ QF (ta z (a + 1 - 1)) (Va z a) = QF (ta z a) (Va z a) -/ rfl
    have g (i hi f hf) := e ▸ Zf_green (H.2.2.2.1 z hz a ha i hi) (f := f) hf
    --> g : ∀ i < fn z a, ∀ (f : Space → ℝ), Trial f → ∫ (x : Space), Zf z (fo z a + i) x * f x = QF (ta z a) (Va z a) (vec z (fo z a + i)) f
    refine ((QF_form (ta z a) (Va_slow z a).weight).finite_rank_le (count R hz ha) (u := fun i => vec z (fo z a + i)) (d := fun _ => 1)
      (fun _ _ => vec_trial ..) (by simp) (psd_congr (H.2.2.2.2.1 z hz a ha) fun i hi j _ => by rw [Gr0, g i hi _ (vec_trial ..)]; simp) f hf).trans_eq ?_
    --> ⊢ QF (ta z a) (Va z a) f f + ∑ i ∈ range (fn z a), QF (ta z a) (Va z a) (vec z (fo z a + i)) f ^ 2 / 1 = …
    congr 1; /-> ⊢ ∑ i ∈ range (fn z a), QF (ta z a) (Va z a) (vec z (fo z a + i)) f ^ 2 / 1 = ∑ k ∈ range (fn z a), (∫ (x : Space), Zf z (fo z a + k) x * f x) ^ 2 -/ exact sum_congr rfl fun i hi => by rw [g i (mem_range.1 hi) f hf, div_one]
  have := sum_nonneg fun a ha => this a (mem_range.1 ha)
  --> this : 0 ≤ ∑ i ∈ range 3, (QF (ta z i) (Va z i) f f + ∑ k ∈ range (fn z i), (∫ (x : Space), Zf z (fo z i + k) x * f x) ^ 2)
  simp only [QF_self _ _ hf, sum_add_distrib] at this
  --> this : 0 ≤ (∑ x ∈ range 3, ta z x * ((∫ (x : Space), gradSq f x) / 2) + ∑ x ∈ range 3, ∫ (x_1 : Space), Va z x x_1 * f x_1 ^ 2) + ∑ x ∈ range 3, ∑ k ∈ range (fn z x), (∫ (x_1 : Space), Zf z (fo z x + k) x_1 * f x_1) ^ 2
  simp (disch := fun_prop) only [Qo, QF_self _ _ hf, Vo_4, add_mul, sum_mul, integral_add, integral_finsetSum, integral_const_mul, show ot z 4 = ∑ a ∈ range 3, ta z a from rfl]
  --> ⊢ sig z * ∫ (x : Space), f x ^ 2 ≤ ∑ i ∈ range 3, ta z i * ((∫ (x : Space), gradSq f x) / 2) + ((∑ i ∈ range 3, ∫ (a : Space), Va z i a * f a ^ 2) + sig z * ∫ (x : Space), f x ^ 2) + …
  linarith
lemma vec_orb (z) {i} (h : i < NM) : vec z i = orb i := by funext x; /-> x : Space  ⊢ vec z i x = orb i x -/ simp [vec, orb, vof, vln, vco, h]
lemma Zf_orb (H : One.Facts) (z) {i} (h : i < NM) : Zf z i = orb i := by
  funext x; simp only [Zf, orb, vof, vln, vco, h, if_true]
  --> x : Space
  --> ⊢ ∑ x_1 ∈ range (oln i), oco i x_1 * op z (pop (oof i + x_1)) (oof i + x_1) x = ∑ t ∈ range (oln i), oco i t * prim (oof i + t) x
  exact sum_congr rfl fun t ht => by rw [H.2.1 i h t (mem_range.1 ht), op0]
lemma orb_gram (H : One.Facts) : psd NM fun i j => (if i = j then 1 else 0) - ∫ x, orb i x * orb j x :=
  psd_congr H.2.2.2.2.2.1 fun i hi j hj => by rw [Gr0, Zf_orb H 0 hi, vec_orb 0 hj]; /-> ⊢ ↑(if i = j then 1 else 0) - ∫ (x : Space), orb i x * orb j x = (if i = j then 1 else 0) - ∫ (x : Space), orb i x * orb j x -/ simp
lemma step (R : Rad.Facts) (H : One.Facts) {z} (hz : z < 3) {f} (hf : Trial f) (c : ℕ → ℝ) :
    quad (nz z) (AA z) c + 2 * ∑ i ∈ range (nz z), c i * (∫ x, Zf z i x * f x) - ∑ a ∈ range 3, ∑ k ∈ range (fn z a),
      ((∫ x, Zf z (fo z a + k) x * f x) - ∑ j ∈ range (nz z), c j * Gr z 0 (fo z a + k) (NZ+j)) ^ 2 ≤ Qo z 4 f f := by
  obtain ⟨u, eu⟩ : ∃ u : Space → ℝ, u = fun x => ∑ i ∈ range (nz z), c i * vec z (NZ+i) x := ⟨_, rfl⟩
  obtain ⟨w, ew⟩ : ∃ u : Space → ℝ, u = fun x => ∑ i ∈ range (nz z), c i * Zf z (NZ+i) x := ⟨_, rfl⟩
  obtain ⟨g, eg⟩ : ∃ u : Space → ℝ, u = fun x => ∑ i ∈ range (nz z), c i * Zf z i x := ⟨_, rfl⟩
  have hu : Trial u := by rw [eu]; /-> ⊢ Trial fun x => ∑ i ∈ range (nz z), c i * vec z (NZ + i) x -/ fun_prop
  have hw : Rapid w := by rw [ew]; /-> ⊢ Rapid fun x => ∑ i ∈ range (nz z), c i * Zf z (NZ + i) x -/ fun_prop
  have hg : Rapid g := by rw [eg]; /-> ⊢ Rapid fun x => ∑ i ∈ range (nz z), c i * Zf z i x -/ fun_prop
  have gr (f) (hf : Trial f) : Qo z 4 u f = ∫ x, w x * f x := by
    rw [eu, ew, Qo_sum _ _ _ _ _ (fun _ => vec_trial ..) hf, isum _ _ _ _ (fun _ => Zf_rapid ..) hf.rapid]
    --> ⊢ ∑ i ∈ range (nz z), c i * Qo z 4 (vec z (NZ + i)) f = ∑ i ∈ range (nz z), c i * ∫ (x : Space), Zf z (NZ + i) x * f x
    exact sum_congr rfl fun i hi => by rw [Zf_green (H.2.2.1 z hz i (mem_range.1 hi)) hf]
  have A : quad (nz z) (AA z) c = (∫ x, w x * u x) - 2 * (∫ x, g x * u x) - 1 / sig z * ((∫ x, w x * w x) - 2 * (∫ x, g x * w x) + ∫ x, g x * g x) := by
    unfold AA; simp only [quad_sub, quad_add, quad_mul, Gr0, Gr1, eu, ew, eg]
    iterate 5 rw [integral_sum_mul_sum _ _ _ _ (by intros; fun_prop)]
    rfl
  have he : Trial fun x => f x - u x := by fun_prop
  have C := crude R H hz he
  --> C : sig z * ∫ (x : Space), (f x - u x) ^ 2 ≤ (Qo z 4 (fun x => f x - u x) fun x => f x - u x) + ∑ a ∈ range 3, ∑ k ∈ range (fn z a), (∫ (x : Space), Zf z (fo z a + k) x * (f x - u x)) ^ 2
  have F := Qo_form z 4
  --> F : IsForm Trial (Qo z 4)
  have L (v) (hv : Trial v) : Qo z 4 v (fun x => f x - u x) = Qo z 4 v f - Qo z 4 v u := by
    rw [show (fun x => f x - u x) = (-1:ℝ) • u + f by funext x; simp; ring, F.linear v hv _ _ _ hu hf]; /-> ⊢ -1 * Qo z 4 v u + Qo z 4 v f = Qo z 4 v f - Qo z 4 v u -/ ring
  have E (k) : ∫ x, Zf z k x * (f x - u x) = (∫ x, Zf z k x * f x) - ∑ j ∈ range (nz z), c j * Gr z 0 k (NZ+j) := by
    simp (disch := fun_prop) only [mul_sub, integral_sub]; congr 1
    --> ⊢ ∫ (a : Space), Zf z k a * u a = ∑ j ∈ range (nz z), c j * Gr z 0 k (NZ + j)
    simp only [Gr0, mul_comm (Zf ..), eu]; /-> ⊢ ∫ (a : Space), (∑ i ∈ range (nz z), c i * vec z (NZ + i) a) * Zf z k a = ∑ x ∈ range (nz z), c x * ∫ (x_1 : Space), vec z (NZ + x) x_1 * Zf z k x_1 -/ exact isum _ _ _ _ (fun _ => (vec_trial ..).rapid) (Zf_rapid ..)
  rw [L _ he, F.symm _ _ he hf, F.symm _ _ he hu, L _ hf, L _ hu, F.symm _ _ hf hu, gr _ hf, gr _ hu] at C
  --> C : … ≤ (Qo z 4 f f - ∫ (x : Space), w x * f x) - ((∫ (x : Space), w x * f x) - ∫ (x : Space), w x * u x) + …
  simp only [E] at C
  --> C : … ≤ … + ∑ x ∈ range 3, ∑ x_1 ∈ range (fn z x), ((∫ (x_2 : Space), Zf z (fo z x + x_1) x_2 * f x_2) - ∑ j ∈ range (nz z), c j * Gr z 0 (fo z x + x_1) (NZ + j)) ^ 2
  have s := (H.1 z hz).1
  --> s : 0 < sig z
  have P : 0 ≤ ∫ x, sig z * (f x - u x) ^ 2 + 2 * (w x * f x - w x * u x - g x * f x + g x * u x) + 1 / sig z * (w x * w x - 2 * (g x * w x) + g x * g x) :=
    integral_nonneg fun x => (show 0 ≤ (sig z * (f x - u x) + w x - g x)^2 / sig z by positivity).trans_eq (by field_simp; /-> x : Space  ⊢ (sig z * (f x - u x) + w x - g x) ^ 2 = sig z * (sig z * (f x - u x) ^ 2 + 2 * ((f x - u x) * w x - f x * g x + u x * g x)) + (w x * (w x - g x * 2) + g x ^ 2) -/ ring)
  simp (disch := fun_prop) only [integral_add, integral_sub, integral_const_mul] at P
  --> P : 0 ≤ (sig z * ∫ (a : Space), (f a - u a) ^ 2) + 2 * ((((∫ (a : Space), w a * f a) - ∫ (a : Space), w a * u a) - ∫ (a : Space), g a * f a) + ∫ (a : Space), g a * u a) + 1 / sig z * (((∫ (a : Space), w a * w a) - 2 * ∫ (a : Space), g a * w a) + ∫ (a : Space), g a * g a)
  have : ∫ x, g x * f x = ∑ i ∈ range (nz z), c i * ∫ x, Zf z i x * f x := by rw [eg]; /-> ⊢ ∫ (x : Space), (fun x => ∑ i ∈ range (nz z), c i * Zf z i x) x * f x = … -/ exact isum _ _ _ _ (fun _ => Zf_rapid ..) hf.rapid
  linarith
lemma one0 (R : Rad.Facts) (H : One.Facts) {z} (hz : z < 3) {f} (hf : Trial f) :
    quad NM (hd z) (fun i => ∫ x, orb i x * f x) ≤ Qo z 4 f f := by
  have S := step R H hz hf
  --> S : ∀ (c : ℕ → ℝ), (quad (nz z) (AA z) c + 2 * ∑ i ∈ range (nz z), c i * ∫ (x : Space), Zf z i x * f x) - ∑ a ∈ range 3, ∑ k ∈ range (fn z a), ((∫ (x : Space), Zf z (fo z a + k) x * f x) - ∑ j ∈ range (nz z), c j * Gr z 0 (fo z a + k) (NZ + j)) ^ 2 ≤ Qo z 4 f f
  obtain ⟨y, ey⟩ : ∃ y : ℕ → ℝ, ∀ i, ∫ x, Zf z i x * f x = y i := ⟨_, fun _ => rfl⟩
  simp only [ey] at S
  --> S : ∀ (c : ℕ → ℝ), quad (nz z) (AA z) c + 2 * ∑ x ∈ range (nz z), c x * y x - ∑ x ∈ range 3, ∑ x_1 ∈ range (fn z x), (y (fo z x + x_1) - ∑ j ∈ range (nz z), c j * Gr z 0 (fo z x + x_1) (NZ + j)) ^ 2 ≤ Qo z 4 f f
  refine le_trans (le_trans (le_of_eq ?_) (quad_le (H.2.2.2.2.2.2.1 z hz) y)) (le_trans (le_of_eq ?_) (S fun i => ∑ a ∈ range (nz z), y a * DD z a i))
  --> ⊢ … = quad (nz z) (fun i j => if i < NM ∧ j < NM then hd z i j else 0) y
  · have sub : range NM ⊆ range (nz z) := range_mono (Nat.le_add_right ..)
    refine sum_subset_zero_on_sdiff sub (fun i hi => by simp at hi; simp [hi.2.not_gt]) fun i hi => sum_subset_zero_on_sdiff sub (fun i hi => by simp at hi; simp [hi.2.not_gt]) fun j hj => ?_
    --> i : ℕ;  hi : i ∈ range NM;  j : ℕ;  hj : j ∈ range NM
    --> ⊢ (fun i => ∫ (x : Space), orb i x * f x) i * hd z i j * (fun i => ∫ (x : Space), orb i x * f x) j = y i * … i j * y j
    simp at hi hj; /-> hi : i < NM;  hj : j < NM -/ simp [hi, hj, ← ey, Zf_orb H]
  · rw [quad_sub, quad_add, quad_mul, quad_conj]
    refine congrArg₂ _ (congrArg₂ _ ?_ (congrArg _ ?_)) ?_
    --> ⊢ quad (nz z) (fun i j => ∑ i_1 ∈ range (nz z), DD z i i_1 * AD z i_1 j) y = ∑ a ∈ range (nz z), ∑ b ∈ range (nz z), (y a * ∑ i ∈ range (nz z), ∑ j ∈ range (nz z), DD z a i * AA z i j * DD z b j) * y b
    · simp only [quad, AD, mul_sum, mul_assoc]
    --> ⊢ quad (nz z) (DD z) y = ∑ x ∈ range (nz z), (∑ a ∈ range (nz z), y a * DD z a x) * y x
    · simp only [quad, sum_mul]; /-> ⊢ ∑ i ∈ range (nz z), ∑ j ∈ range (nz z), y i * DD z i j * y j = ∑ x ∈ range (nz z), ∑ i ∈ range (nz z), y i * DD z i x * y x -/ exact sum_comm
    --> ⊢ quad (nz z) (fun i j => ∑ c ∈ range 3, ∑ k ∈ range (fn z c), EE z (fo z c + k) i * EE z (fo z c + k) j) y = ∑ x ∈ range 3, ∑ x_1 ∈ range (fn z x), (y (fo z x + x_1) - ∑ j ∈ range (nz z), (∑ a ∈ range (nz z), y a * DD z a j) * Gr z 0 (fo z x + x_1) (NZ + j)) ^ 2
    · simp only [quad_sum, quad_outer, ← sq]
      --> ⊢ ∑ x ∈ range 3, ∑ x_1 ∈ range (fn z x), (∑ i ∈ range (nz z), EE z (fo z x + x_1) i * y i) ^ 2 = …
      refine sum_congr rfl fun a ha => sum_congr rfl fun k hk => ?_
      --> a : ℕ;  ha : a ∈ range 3;  k : ℕ;  hk : k ∈ range (fn z a)
      --> ⊢ (∑ i ∈ range (nz z), EE z (fo z a + k) i * y i) ^ 2 = (y (fo z a + k) - ∑ j ∈ range (nz z), … * Gr z 0 (fo z a + k) (NZ + j)) ^ 2
      have : fo z a + k < nz z := by
        simp only [mem_range] at ha hk; /-> ha : a < 3;  hk : k < fn z a -/ interval_cases a <;> simp [nz, fo, sum_range_succ] <;> omega
      congr 1
      --> ⊢ ∑ i ∈ range (nz z), EE z (fo z a + k) i * y i = y (fo z a + k) - …
      simp only [EE, sub_mul, sum_sub_distrib, sum_mul]; congr 1
      --> ⊢ ∑ x ∈ range (nz z), ↑(if fo z a + k = x then 1 else 0) * y x = y (fo z a + k)
      · simp [this]
      --> ⊢ ∑ x ∈ range (nz z), ∑ i ∈ range (nz z), DD z x i * Gr z 0 (fo z a + k) (NZ + i) * y x = ∑ x ∈ range (nz z), ∑ i ∈ range (nz z), y i * DD z i x * Gr z 0 (fo z a + k) (NZ + x)
      · rw [sum_comm]; /-> ⊢ ∑ y_1 ∈ range (nz z), ∑ x ∈ range (nz z), DD z x y_1 * Gr z 0 (fo z a + k) (NZ + y_1) * y x = … -/ exact sum_congr rfl fun _ _ => sum_congr rfl fun _ _ => by ring
def Kc (a : ℕ) (x : Space) := gs 0 ‖x - ax (cz a)‖
@[fun_prop] lemma Kc_slow (a) : Slow (Kc a) := gs_slow 0 _ (by fun_prop)
def V1 (z : ℕ) (x : Space) : ℝ := kap z + tt z * Pot 4 x + ∑ a ∈ range 3, chg a * (Kc a x - 1 / ‖x - ax (cz a)‖)
@[fun_prop] lemma V1_w (z) : Weight (V1 z) := by unfold V1; /-> ⊢ Weight fun x => kap z + tt z * Pot 4 x + ∑ a ∈ range 3, chg a * (Kc a x - 1 / ‖x - ax (cz a)‖) -/ fun_prop
lemma one (C : Cell.Facts) (R : Rad.Facts) (H : One.Facts) {z} (hz : z < 3) {f} (hf : Test f) :
    quad NM (hd z) (fun i => ∫ x, orb i x * f x) ≤ form₁ (V1 z) f f := by
  refine (one0 R H hz hf.trial).trans ?_
  --> ⊢ Qo z 4 f f ≤ form₁ (V1 z) f f
  rw [Qo, QF_self _ _ hf.trial, form₁_self (V1_w z) hf.trial]
  --> ⊢ ot z 4 * ((∫ (x : Space), gradSq f x) / 2) + ∫ (x : Space), Vo z 4 x * f x ^ 2 ≤ (∫ (x : Space), gradSq f x) / 2 + ∫ (x : Space), V1 z x * f x ^ 2
  have : ∫ x, Vo z 4 x * f x ^ 2 ≤ ∫ x, V1 z x * f x ^ 2 + eta * ∑ a ∈ range 3, chg a * (1 / ‖x - ax (cz a)‖ ^ 2 * f x ^ 2) := by
    refine integral_mono_ae (by fun_prop) (by fun_prop) ?_
    --> ⊢ (fun x => Vo z 4 x * f x ^ 2) ≤ᵐ[volume] fun x => …
    filter_upwards [ae_all_iff.2 fun a : ℕ => volume.ae_ne (ax (cz a))] with x hx
    --> x : Space;  hx : ∀ (i : ℕ), x ≠ ax (cz i)
    --> ⊢ Vo z 4 x * f x ^ 2 ≤ V1 z x * f x ^ 2 + eta * ∑ a ∈ range 3, chg a * (1 / ‖x - ax (cz a)‖ ^ 2 * f x ^ 2)
    have p (a) := mul_le_mul_of_nonneg_right (ptA C (norm_sub_pos_iff.2 (hx a))) (sq_nonneg (f x))
    --> p : ∀ (a : ℕ), gs 1 ‖x - ax (cz a)‖ * f x ^ 2 ≤ (gs 0 ‖x - ax (cz a)‖ - 1 / ‖x - ax (cz a)‖ + eta * (1 / ‖x - ax (cz a)‖ ^ 2)) * f x ^ 2
    simp [Vo_4, V1, Va, vr, Kc, sum_range_succ, chg, tv, kap, Pot, pn, pc, pa, pz, G] at p ⊢
    --> p : ∀ (a : ℕ), gs 1 ‖x - ax (cz a)‖ * f x ^ 2 ≤ (gs 0 ‖x - ax (cz a)‖ - ‖x - ax (cz a)‖⁻¹ + eta * (‖x - ax (cz a)‖ ^ 2)⁻¹) * f x ^ 2
    --> ⊢ (long)
    linarith [p 0, p 1, p 2]
  simp (disch := fun_prop) only [integral_add, integral_finsetSum, integral_const_mul] at this
  --> this : ∫ (x : Space), Vo z 4 x * f x ^ 2 ≤ (∫ (a : Space), V1 z a * f a ^ 2) + eta * ∑ x ∈ range 3, chg x * ∫ (a : Space), 1 / ‖a - ax (cz x)‖ ^ 2 * f a ^ 2
  have p (a) := mul_le_mul_of_nonneg_left (hardy hf (ax (cz a))) C.1.2
  --> p : ∀ (a : ℕ), eta * ∫ (x : Space), 1 / ‖x - ax (cz a)‖ ^ 2 * f x ^ 2 ≤ eta * (4 * ∫ (x : Space), gradSq f x)
  have q := mul_le_mul_of_nonneg_right (H.1 z hz).2 (show 0 ≤ ∫ x, gradSq f x from integral_nonneg fun x => by unfold gradSq; /-> x : Space  ⊢ 0 x ≤ ∑ k, pd (unit k) f x ^ 2 -/ positivity)
  --> q : (ot z 4 + 48 * eta) * ∫ (x : Space), gradSq f x ≤ 1 * ∫ (x : Space), gradSq f x
  simp [sum_range_succ, chg] at this p
  --> this : ∫ (x : Space), Vo z 4 x * f x ^ 2 ≤ (∫ (a : Space), V1 z a * f a ^ 2) + eta * (((∫ (a : Space), (‖a - ax (cz 0)‖ ^ 2)⁻¹ * f a ^ 2) + 4 * ∫ (a : Space), (‖a - ax (cz 1)‖ ^ 2)⁻¹ * f a ^ 2) + ∫ (a : Space), (‖a - ax (cz 2)‖ ^ 2)⁻¹ * f a ^ 2)
  --> p : ∀ (a : ℕ), eta * ∫ (x : Space), (‖x - ax (cz a)‖ ^ 2)⁻¹ * f x ^ 2 ≤ eta * (4 * ∫ (x : Space), gradSq f x)
  linarith [p 0, p 1, p 2]
end B
end
end

-- Module Two
def Two.Facts : Prop :=
  (∀ «p» : ℕ, «p» < Numerics.«NO» → (∀ «q» : ℕ, «q» < Numerics.«NO» → (∀ «k» : ℕ, «k» < (3 : ℕ) → (((Numerics.«eI» (Numerics.«dI» (Numerics.«pdx» «p» «q») «k») (3 : ℕ)) = («k» / (2 : ℕ))) ∧ (((Numerics.«eI» (Numerics.«dI» (Numerics.«pdx» «p» «q») «k») (0 : ℕ)) = (min … (the rest restates the numerics in Lean)
section
open Finset Numerics QM Real
noncomputable section
namespace B
lemma I1s {p : ℝ} (hp : 0 < p) (a P : ℝ) (m : ℕ) : ∫ x, x ^ m * g1 p (a + P) x = ∑ t ∈ range (m+1), (a ^ t * m.choose t) * (√(π/p) * mom (m-t) (1/(2*p)) P) := by
  simp only [← I1 hp, ← integral_const_mul]
  --> ⊢ ∫ (x : ℝ), x ^ m * g1 p (a + P) x = ∑ x ∈ range (m + 1), ∫ (a_1 : ℝ), a ^ x * ↑(m.choose x) * (a_1 ^ (m - x) * g1 p P a_1)
  rw [← integral_finsetSum _ fun _ _ => (int1 hp ..).const_mul _, ← integral_add_left_eq_self _ a]
  --> ⊢ ∫ (x : ℝ), (a + x) ^ m * g1 p (a + P) (a + x) ∂volume = ∫ (a_1 : ℝ), ∑ i ∈ range (m + 1), a ^ i * ↑(m.choose i) * (a_1 ^ (m - i) * g1 p P a_1)
  congr 1; funext x; rw [add_pow, sum_mul]; refine sum_congr rfl fun _ _ => ?_
  --> x : ℝ;  x✝ : x✝¹ ∈ range (m + 1)
  --> ⊢ a ^ x✝¹ * x ^ (m - x✝¹) * ↑(m.choose x✝¹) * g1 p (a + P) (a + x) = a ^ x✝¹ * ↑(m.choose x✝¹) * (x ^ (m - x✝¹) * g1 p P x)
  simp only [g1, add_sub_add_left_eq_sub]; /-> ⊢ … * rexp (-p * (x - P) ^ 2) = a ^ x✝¹ * ↑(m.choose x✝¹) * (x ^ (m - x✝¹) * rexp (-p * (x - P) ^ 2)) -/ ring
lemma J1_eq {g p q : ℝ} (hg : 0 ≤ g) (hp : 0 < p) (hq : 0 < q) (P Q n m) :
    ∫ x, ∫ y, (x ^ n * g1 p P x) * (y ^ m * g1 q Q y) * g1 g y x = J1 g p P n q Q m := by
  have h : 0 < q + g := by positivity
  have h' : 0 < p + q*g/(q+g) := by positivity
  have e (x y : ℝ) : (x ^ n * g1 p P x) * (y ^ m * g1 q Q y) * g1 g y x = x ^ n * (g1 p P x * g1 (q*g/(q+g)) Q x) * (y ^ m * g1 (q+g) (g/(q+g)*x + q*Q/(q+g)) y) := by
    have : g1 q Q y * g1 g y x = g1 (q*g/(q+g)) Q x * g1 (q+g) (g/(q+g)*x + q*Q/(q+g)) y := by
      simp only [g1, ← exp_add]; congr 1; field_simp; /-> ⊢ (-(q * (y - Q) ^ 2) + -(g * (x - y) ^ 2)) * (q + g) = -(q * g * (x - Q) ^ 2) + -(y * (q + g) - (g * x + q * Q)) ^ 2 -/ ring
    linear_combination x^n*g1 p P x*y^m*this
  simp only [e, integral_const_mul, I1s h, g1_mul h', J1]
  trans ∫ x, ∑ t ∈ range (m+1), (√(π/(q+g)) * kf p P (q*g/(q+g)) Q * m.choose t * (g/(q+g))^t * mom (m-t) (1/(2*(q+g))) (q*Q/(q+g))) * (x ^ (n+t) * g1 (p + q*g/(q+g)) (cen p P (q*g/(q+g)) Q) x)
  · congr 1; funext x; rw [mul_sum]; /-> x : ℝ  ⊢ (long) -/ exact sum_congr rfl fun _ _ => by rw [mul_pow]; /-> x✝ : x✝¹ ∈ range (m + 1)  ⊢ (long) -/ ring
  rw [integral_finsetSum _ fun _ _ => (int1 h' ..).const_mul _, mul_sum]
  exact sum_congr rfl fun _ _ => by rw [integral_const_mul, I1 h']; ring
def ef (e : ℕ) (x : ℝ) := eK e * (x ^ eI e 2 * g1 (eA e) (eP e) x)
lemma Jt_eq {e f} (h : eI e 3 = eI f 3) (k) : Jt e f k = ∫ x, ∫ y, ef e x * ef f y * g1 (ga 2 k) y x := by
  have p (e) : 0 < eA e := add_pos (sa_pos _) (sa_pos _)
  rw [Jt, if_pos h, ← J1_eq (ga_nn ..) (p _) (p _)]; simp only [← integral_const_mul, ef]
  --> ⊢ ∫ (a : ℝ) (a_1 : ℝ), eK e * eK f * (a ^ eI e 2 * g1 (eA e) (eP e) a * (a_1 ^ eI f 2 * g1 (eA f) (eP f) a_1) * g1 (ga 2 k) a_1 a) = ∫ (x : ℝ) (y : ℝ), eK e * (x ^ eI e 2 * g1 (eA e) (eP e) x) * (eK f * (y ^ eI f 2 * g1 (eA f) (eP f) y)) * g1 (ga 2 k) y x
  congr 1; funext x; congr 1; funext y; /-> x y : ℝ  ⊢ eK e * eK f * (x ^ eI e 2 * g1 (eA e) (eP e) x * (y ^ eI f 2 * g1 (eA f) (eP f) y) * g1 (ga 2 k) y x) = … -/ ring
def I2 (f g : Space → ℝ) : ℝ := ∫ x : Config 2, gs 2 ‖x 0 - x 1‖ * (f (x 0) * g (x 1))
@[fun_prop] lemma gs_pair (y) {n} (i j : Fin n) : Slow fun x : Config n => gs y ‖x i - x j‖ := gs_slow y _ (by fun_prop)
lemma iter (F : Space → Space → ℝ) (h : Integrable fun x : Config 2 => F (x 0) (x 1)) : ∫ x : Config 2, F (x 0) (x 1) = ∫ x, ∫ y, F x y := by
  have m := volume_preserving_finTwoArrow Space
  exact (m.integral_comp' (fun p => F p.1 p.2)).trans (integral_prod _ ((m.integrable_comp_emb (MeasurableEquiv.measurableEmbedding _)).1 h))
lemma I2_comm (f g) : I2 f g = I2 g f := by
  have m := volume_preserving_arrowCongr' (Equiv.swap (0 : Fin 2) 1) (.refl Space) (.id _)
  --> m : MeasurePreserving (⇑(MeasurableEquiv.arrowCongr' (Equiv.swap 0 1) (MeasurableEquiv.refl Space))) volume volume
  rw [I2, ← m.integral_comp']; congr 1; funext x
  --> x : Fin 2 → Space
  --> ⊢ gs 2 ‖(MeasurableEquiv.arrowCongr' (Equiv.swap 0 1) (MeasurableEquiv.refl Space)) x 0 - (MeasurableEquiv.arrowCongr' (Equiv.swap 0 1) (MeasurableEquiv.refl Space)) x 1‖ * (f ((MeasurableEquiv.arrowCongr' (Equiv.swap 0 1) (MeasurableEquiv.refl Space)) x 0) * g ((MeasurableEquiv.arrowCongr' (Equiv.swap 0 1) (MeasurableEquiv.refl Space)) x 1)) = gs 2 ‖x 0 - x 1‖ * (g (x 0) * f (x 1))
  change gs 2 ‖x 1 - x 0‖ * (f (x 1) * g (x 0)) = _
  --> ⊢ gs 2 ‖x 1 - x 0‖ * (f (x 1) * g (x 0)) = gs 2 ‖x 0 - x 1‖ * (g (x 0) * f (x 1))
  rw [norm_sub_rev]; /-> ⊢ gs 2 ‖x 0 - x 1‖ * (f (x 1) * g (x 0)) = gs 2 ‖x 0 - x 1‖ * (g (x 0) * f (x 1)) -/ ring
lemma I2_int {f g : Space → ℝ} (hf : Rapid f) (hg : Rapid g) : Integrable fun x : Config 2 => gs 2 ‖x 0 - x 1‖ * (f (x 0) * g (x 1)) :=
  ((hf.pair hg).slow_mul (gs_pair ..)).integrable
lemma I2_orb {f g : Space → ℝ} (hf : Rapid f) (hg : Rapid g) (i) : I2 f (fun x => orb i x * g x) = ∑ t ∈ range (oln i), oco i t * I2 f fun x => prim (oof i + t) x * g x := by
  simp only [I2, ← integral_const_mul]
  --> ⊢ ∫ (x : Config 2), gs 2 ‖x 0 - x 1‖ * (f (x 0) * (orb i (x 1) * g (x 1))) = ∑ t ∈ range (oln i), ∫ (a : Config 2), oco i t * (gs 2 ‖a 0 - a 1‖ * (f (a 0) * (prim (oof i + t) (a 1) * g (a 1))))
  rw [← integral_finsetSum _ fun t _ => (I2_int (g := fun x => prim (oof i + t) x * g x) hf (by fun_prop)).const_mul _]
  --> ⊢ … = ∫ (a : Config 2), ∑ i_1 ∈ range (oln i), oco i i_1 * (gs 2 ‖a 0 - a 1‖ * (f (a 0) * (prim (oof i + i_1) (a 1) * g (a 1))))
  congr 1; funext x; simp only [orb, sum_mul, mul_sum]; /-> x : Config 2  ⊢ ∑ i_1 ∈ range (oln i), gs 2 ‖x 0 - x 1‖ * (f (x 0) * (oco i i_1 * prim (oof i + i_1) (x 1) * g (x 1))) = ∑ i_1 ∈ range (oln i), oco i i_1 * (gs 2 ‖x 0 - x 1‖ * (f (x 0) * (prim (oof i + i_1) (x 1) * g (x 1)))) -/ exact sum_congr rfl fun _ _ => by ring
lemma I2_orb2 {f : Space → ℝ} (hf : Rapid f) (i j) : I2 f (fun x => orb i x * orb j x) = ∑ u ∈ range (oln j), oco j u * ∑ t ∈ range (oln i), oco i t * I2 f fun x => prim (oof i + t) x * prim (oof j + u) x := by
  simp only [mul_comm (orb i _)]; rw [I2_orb hf (orb_trial _).rapid]
  --> ⊢ (∑ t ∈ range (oln j), oco j t * I2 f fun x => prim (oof j + t) x * orb i x) = …
  simp only [mul_comm _ (orb i _), I2_orb hf (prim_trial _).rapid]
lemma pp_eq (H : Two.Facts) {p q} (hp : p < NO) (hq : q < NO) (x) : prim p x * prim q x = ef (dI (pdx p q) 0) (x 0) * ef (dI (pdx p q) 1) (x 1) * ef (dI (pdx p q) 2) (x 2) := by
  have h := H.1 p hp q hq
  --> h : ∀ k < 3, eI (dI (pdx p q) k) 3 = k / 2 ∧ eI (dI (pdx p q) k) 0 = min (ps p) (ps q) ∧ eI (dI (pdx p q) k) 1 = max (ps p) (ps q) ∧ eI (dI (pdx p q) k) 2 = pw p k + pw q k
  simp only [ef, mul_left_comm (eK _) (_ ^ _)]
  --> ⊢ prim p x * prim q x = x.ofLp 0 ^ eI (dI (pdx p q) 0) 2 * (eK (dI (pdx p q) 0) * g1 (eA (dI (pdx p q) 0)) (eP (dI (pdx p q) 0)) (x.ofLp 0)) * (x.ofLp 1 ^ eI (dI (pdx p q) 1) 2 * (eK (dI (pdx p q) 1) * g1 (eA (dI (pdx p q) 1)) (eP (dI (pdx p q) 1)) (x.ofLp 1))) * (x.ofLp 2 ^ eI (dI (pdx p q) 2) 2 * (eK (dI (pdx p q) 2) * g1 (eA (dI (pdx p q) 2)) (eP (dI (pdx p q) 2)) (x.ofLp 2)))
  simp only [eK, eA, eP, ← g1_mul (add_pos (sa_pos _) (sa_pos _))]
  simp only [eZ, h 0 (by omega), h 1 (by omega), h 2 (by omega), prim, sg, mg_eq]
  rcases le_total (ps p) (ps q) with c | c <;> simp [c] <;> ring
lemma WA_eq (H : Two.Facts) {p q r s} (hp : p < NO) (hq : q < NO) (hr : r < NO) (hs : s < NO) :
    WA0 (pdx p q) (pdx r s) = I2 (fun x => prim p x * prim q x) fun x => prim r x * prim s x := by
  have I (k) : Integrable fun x : Config 2 => exp (-ga 2 k * ‖x 0 - x 1‖ ^ 2) * (prim p (x 0) * prim q (x 0) * (prim r (x 1) * prim s (x 1))) :=
    ((Rapid.pair (f := fun x => prim p x * prim q x) (g := fun x => prim r x * prim s x) (by fun_prop) (by fun_prop)).slow_mul (slow_g (ga_nn ..) _ (by fun_prop))).integrable
  simp only [I2, gs, sum_mul, mul_assoc (gc _ _)]
  --> ⊢ WA0 (pdx p q) (pdx r s) = ∫ (x : Config 2), ∑ x_1 ∈ range (gn 2), gc 2 x_1 * (rexp (-ga 2 x_1 * ‖x 0 - x 1‖ ^ 2) * (prim p (x 0) * prim q (x 0) * (prim r (x 1) * prim s (x 1))))
  rw [integral_finsetSum _ fun k _ => (I k).const_mul _]
  --> ⊢ WA0 (pdx p q) (pdx r s) = ∑ i ∈ range (gn 2), ∫ (a : Config 2), gc 2 i * (rexp (-ga 2 i * ‖a 0 - a 1‖ ^ 2) * (prim p (a 0) * prim q (a 0) * (prim r (a 1) * prim s (a 1))))
  refine sum_congr rfl fun k _ => ?_
  --> k : ℕ;  x✝ : k ∈ range (gn 2)
  --> ⊢ gc 2 k * (Jt (dI (pdx p q) 0) (dI (pdx r s) 0) k * Jt (dI (pdx p q) 1) (dI (pdx r s) 1) k * Jt (dI (pdx p q) 2) (dI (pdx r s) 2) k) = ∫ (a : Config 2), gc 2 k * (rexp (-ga 2 k * ‖a 0 - a 1‖ ^ 2) * …)
  rw [integral_const_mul, iter (fun x y => exp (-ga 2 k * ‖x - y‖ ^ 2) * (prim p x * prim q x * (prim r y * prim s y))) (I k)]
  --> ⊢ … = gc 2 k * ∫ (x : Space) (y : Space), rexp (-ga 2 k * ‖x - y‖ ^ 2) * (prim p x * prim q x * (prim r y * prim s y))
  have e (a) (ha : a < 3) := Jt_eq ((H.1 p hp q hq a ha).1.trans (H.1 r hr s hs a ha).1.symm) k
  --> e : ∀ a < 3, Jt (dI (pdx p q) a) (dI (pdx r s) a) k = ∫ (x : ℝ) (y : ℝ), ef (dI (pdx p q) a) x * ef (dI (pdx r s) a) y * g1 (ga 2 k) y x
  rw [e 0 (by omega), e 1 (by omega), e 2 (by omega), ← int3]; congr 2; funext x
  --> x : Space
  --> ⊢ ((∫ (y : ℝ), ef (dI (pdx p q) 0) (x.ofLp 0) * ef (dI (pdx r s) 0) y * g1 (ga 2 k) y (x.ofLp 0)) * ∫ (y : ℝ), ef (dI (pdx p q) 1) (x.ofLp 1) * ef (dI (pdx r s) 1) y * g1 (ga 2 k) y (x.ofLp 1)) * ∫ (y : ℝ), ef (dI (pdx p q) 2) (x.ofLp 2) * ef (dI (pdx r s) 2) y * g1 (ga 2 k) y (x.ofLp 2) = ∫ (y : Space), …
  rw [← int3]; congr 1; funext y; rw [pp_eq H hp hq, pp_eq H hr hs, gsplit]; /-> y : Space  ⊢ (long) -/ ring
lemma rA (u v) : WAr u v = WAt u v := by
  unfold WAr; split
  --> h✝ : WAu (WAo u + v / 64) = u  ⊢ WAs (WAo u + v / 64) (v % 64) = WAt u v
  · rename_i h; /-> h : WAu (WAo u + v / 64) = u -/ rw [WAs, h, Nat.add_sub_cancel_left, Nat.div_add_mod']
  --> h✝ : ¬WAu (WAo u + v / 64) = u  ⊢ WAt u v = WAt u v
  · rfl
lemma mA : WA = WA0 := by funext a b; simp only [WA, rA, WAt]; /-> a b : ℕ  ⊢ (if xad a 0 = a ∧ xay (xad a 2) (xad b 3) 0 = b ∧ WAk a (xad b 3) = 1 then if WAk a (xad b 3) = 1 then WA0 (xad a 0) (xay (xad a 2) (xad b 3) 0) else 0 else WA0 a b) = WA0 a b -/ split <;> simp_all only [if_true]
lemma rB (u v) : WBr u v = WBt u v := by
  unfold WBr; split
  --> h✝ : WBu (WBo u + v / 64) = u  ⊢ WBs (WBo u + v / 64) (v % 64) = WBt u v
  · rename_i h; /-> h : WBu (WBo u + v / 64) = u -/ rw [WBs, h, Nat.add_sub_cancel_left, Nat.div_add_mod']
  --> h✝ : ¬WBu (WBo u + v / 64) = u  ⊢ WBt u v = WBt u v
  · rfl
lemma mB : WB = WB0 := by funext a b c; simp only [WB, rB, WBt]; /-> a b c : ℕ  ⊢ (if xad a 0 = a ∧ xby (xad a 2) (xbd (xbe b c) 3) 0 = b ∧ xby (xad a 2) (xbd (xbe b c) 3) 1 = c ∧ WBk a (xbd (xbe b c) 3) = 1 then if WBk a (xbd (xbe b c) 3) = 1 then WB0 (xad a 0) (xby (xad a 2) (xbd (xbe b c) 3) 0) (xby (xad a 2) (xbd (xbe b c) 3) 1) else 0 else WB0 a b c) = WB0 a b c -/ split <;> simp_all only [if_true]
lemma rC (u v) : WCr u v = WCt u v := by
  unfold WCr; split
  --> h✝ : WCu (WCo u + v / 64) = u  ⊢ WCs (WCo u + v / 64) (v % 64) = WCt u v
  · rename_i h; /-> h : WCu (WCo u + v / 64) = u -/ rw [WCs, h, Nat.add_sub_cancel_left, Nat.div_add_mod']
  --> h✝ : ¬WCu (WCo u + v / 64) = u  ⊢ WCt u v = WCt u v
  · rfl
lemma mC : WC = WC0 := by funext a b c; simp only [WC, rC, WCt]; /-> a b c : ℕ  ⊢ (if xcd (xce a b) 0 = a ∧ xcd (xce a b) 1 = b ∧ xay (xcd (xce a b) 2) (xad c 3) 0 = c ∧ WCk (xce a b) (xad c 3) = 1 then if WCk (xce a b) (xad c 3) = 1 then WC0 (xcd (xce a b) 0) (xcd (xce a b) 1) (xay (xcd (xce a b) 2) (xad c 3) 0) else 0 else WC0 a b c) = WC0 a b c -/ split <;> simp_all only [if_true]
lemma rD (u v) : WDr u v = WDt u v := by
  unfold WDr; split
  --> h✝ : WDu (WDo u + v / 64) = u  ⊢ WDs (WDo u + v / 64) (v % 64) = WDt u v
  · rename_i h; /-> h : WDu (WDo u + v / 64) = u -/ rw [WDs, h, Nat.add_sub_cancel_left, Nat.div_add_mod']
  --> h✝ : ¬WDu (WDo u + v / 64) = u  ⊢ WDt u v = WDt u v
  · rfl
lemma mD : WD = WD0 := by funext a b c d; simp only [WD, rD, WDt]; /-> a b c d : ℕ  ⊢ (if xcd (xce a b) 0 = a ∧ xcd (xce a b) 1 = b ∧ xby (xcd (xce a b) 2) (xbd (xbe c d) 3) 0 = c ∧ xby (xcd (xce a b) 2) (xbd (xbe c d) 3) 1 = d ∧ WDk (xce a b) (xbd (xbe c d) 3) = 1 then if WDk (xce a b) (xbd (xbe c d) 3) = 1 then WD0 (xcd (xce a b) 0) (xcd (xce a b) 1) (xby (xcd (xce a b) 2) (xbd (xbe c d) 3) 0) (xby (xcd (xce a b) 2) (xbd (xbe c d) 3) 1) else 0 else WD0 a b c d) = WD0 a b c d -/ split <;> simp_all only [if_true]
lemma rE (u v) : WEr u v = WEt u v := by
  unfold WEr; split
  --> h✝ : WEu (WEo u + v / 64) = u  ⊢ WEs (WEo u + v / 64) (v % 64) = WEt u v
  · rename_i h; /-> h : WEu (WEo u + v / 64) = u -/ rw [WEs, h, Nat.add_sub_cancel_left, Nat.div_add_mod']
  --> h✝ : ¬WEu (WEo u + v / 64) = u  ⊢ WEt u v = WEt u v
  · rfl
lemma mE : WE = WE0 := by funext a b c d; simp only [WE, rE, WEt]; /-> a b c d : ℕ  ⊢ (if xcd (xce a b) 0 = a ∧ xcd (xce a b) 1 = b ∧ xcy (xcd (xce a b) 2) (xcd (xce c d) 3) 0 = c ∧ xcy (xcd (xce a b) 2) (xcd (xce c d) 3) 1 = d ∧ WEk (xce a b) (xcd (xce c d) 3) = 1 then if WEk (xce a b) (xcd (xce c d) 3) = 1 then WE0 (xcd (xce a b) 0) (xcd (xce a b) 1) (xcy (xcd (xce a b) 2) (xcd (xce c d) 3) 0) (xcy (xcd (xce a b) 2) (xcd (xce c d) 3) 1) else 0 else WE0 a b c d) = WE0 a b c d -/ split <;> simp_all only [if_true]
def R4 (p q r s : ℕ) := I2 (fun x => orb p x * orb r x) fun x => orb q x * orb s x
lemma WE_eq (H : Two.Facts) {i j k l} (hi : i < NM) (hj : j < NM) (hk : k < NM) (hl : l < NM) : WE i j k l = R4 i k j l := by
  have b {i t} (hi : i < NM) (h : t ∈ range (oln i)) : oof i + t < NO := by have := (H.2.1 i hi).1; simp at h; /-> this : oof i + oln i ≤ NO;  h : t < oln i -/ omega
  simp only [mE, WE0, mD, WD0, mC, WC0, mB, WB0, mA, skip0, R4]
  --> ⊢ ∑ x ∈ range (oln l), oco l x * ∑ x_1 ∈ range (oln k), oco k x_1 * ∑ x_2 ∈ range (oln j), oco j x_2 * ∑ x_3 ∈ range (oln i), oco i x_3 * WA0 (pdx (oof k + x_1) (oof l + x)) (pdx (oof i + x_3) (oof j + x_2)) = I2 (fun x => orb i x * orb j x) fun x => orb k x * orb l x
  rw [I2_orb2 (by fun_prop)]
  --> ⊢ … = ∑ u ∈ range (oln l), oco l u * ∑ t ∈ range (oln k), oco k t * I2 (fun x => orb i x * orb j x) fun x => prim (oof k + t) x * prim (oof l + u) x
  refine sum_congr rfl fun t ht => congrArg _ (sum_congr rfl fun u hu => congrArg _ ?_)
  --> t : ℕ;  ht : t ∈ range (oln l);  u : ℕ;  hu : u ∈ range (oln k)
  --> ⊢ ∑ x ∈ range (oln j), oco j x * ∑ x_1 ∈ range (oln i), oco i x_1 * WA0 (pdx (oof k + u) (oof l + t)) (pdx (oof i + x_1) (oof j + x)) = I2 (fun x => orb i x * orb j x) fun x => prim (oof k + u) x * prim (oof l + t) x
  rw [I2_comm, I2_orb2 (by fun_prop)]
  --> ⊢ … = ∑ u_1 ∈ range (oln j), oco j u_1 * ∑ t_1 ∈ range (oln i), oco i t_1 * I2 (fun x => …) fun x => prim (oof i + t_1) x * prim (oof j + u_1) x
  exact sum_congr rfl fun v hv => congrArg _ (sum_congr rfl fun w hw => congrArg _ (WA_eq H (b hk hu) (b hl ht) (b hi hw) (b hj hv)))
lemma R4_swap (p q r s) : R4 p q r s = R4 q p s r := I2_comm ..
lemma RI_eq (H : Two.Facts) {p q r s} (hp : p < NM) (hq : q < NM) (hr : r < NM) (hs : s < NM) : RI p q r s = R4 p q r s := by
  rw [RI, WF, WE_eq H, WE_eq H, R4_swap (max q s), ite_self]
  --> ⊢ R4 (max p r) (max q s) (min p r) (min q s) = R4 p q r s
  · unfold R4; congr 1 <;> funext x
    --> x : Space  ⊢ orb (max p r) x * orb (min p r) x = orb p x * orb r x
    · rcases le_total p r with c | c <;> simp [c, mul_comm]
    --> x : Space  ⊢ orb (max q s) x * orb (min q s) x = orb q x * orb s x
    · rcases le_total q s with c | c <;> simp [c, mul_comm]
  --> ⊢ max q s < NM
  all_goals omega
def rf (k : Fin 3) : Space ≃ₗᵢ[ℝ] Space := .piLpCongrRight 2 fun j => if j = k then .neg ℝ else .refl ℝ ℝ
lemma rf_app (k x j) : rf k x j = if j = k then -x j else x j := by
  simp [rf]; split_ifs <;> rfl
lemma orb_rf (H : Two.Facts) {i} (hi : i < NM) (k : Fin 3) (x) : orb i (rf k x) = (-1) ^ (ocl i / 2 ^ k.val) * orb i x := by
  have h := fun t ht => H.2.2.1 i hi t (mem_range.1 ht)
  --> h : ∀ t ∈ range (oln i), pw (oof i + t) 0 % 2 = ocl i % 2 ∧ pw (oof i + t) 1 % 2 = ocl i / 2 % 2 ∧ omir i t < oln i ∧ omir i (omir i t) = t ∧ (∀ k < 3, pw (oof i + omir i t) k = pw (oof i + t) k) ∧ sad (ps (oof i + omir i t)) = sad (ps (oof i + t)) ∧ sc (ps (oof i + omir i t)) + sc (ps (oof i + t)) = 2 ∧ oco i t * (-1) ^ pw (oof i + t) 2 = (-1) ^ (ocl i / 4) * oco i (omir i t)
  simp only [orb, mul_sum]
  --> ⊢ ∑ t ∈ range (oln i), oco i t * prim (oof i + t) ((rf k) x) = ∑ i_1 ∈ range (oln i), (-1) ^ (ocl i / 2 ^ ↑k) * (oco i i_1 * prim (oof i + i_1) x)
  fin_cases k
  --> ⊢ ∑ t ∈ range (oln i), oco i t * prim (oof i + t) ((rf ((fun i => i) ⟨0, ⋯⟩)) x) = ∑ i_1 ∈ range (oln i), (-1) ^ (ocl i / 2 ^ ↑((fun i => i) ⟨0, ⋯⟩)) * (oco i i_1 * prim (oof i + i_1) x)
  · refine sum_congr rfl fun t ht => ?_
    --> t : ℕ;  ht : t ∈ range (oln i)  ⊢ … = … * (oco i t * prim (oof i + t) x)
    simp [prim, sg, mg_eq, rf_app, g1]
    rw [neg_pow, neg_one_pow_eq_pow_mod_two, (h t ht).1, ← neg_one_pow_eq_pow_mod_two]; ring
  --> ⊢ ∑ t ∈ range (oln i), oco i t * prim (oof i + t) ((rf ((fun i => i) ⟨1, ⋯⟩)) x) = ∑ i_1 ∈ range (oln i), (-1) ^ (ocl i / 2 ^ ↑((fun i => i) ⟨1, ⋯⟩)) * (oco i i_1 * prim (oof i + i_1) x)
  · refine sum_congr rfl fun t ht => ?_
    --> t : ℕ;  ht : t ∈ range (oln i)  ⊢ … = … * (oco i t * prim (oof i + t) x)
    simp [prim, sg, mg_eq, rf_app, g1]
    rw [neg_pow, neg_one_pow_eq_pow_mod_two, (h t ht).2.1, ← neg_one_pow_eq_pow_mod_two]; ring
  --> ⊢ ∑ t ∈ range (oln i), oco i t * prim (oof i + t) ((rf ((fun i => i) ⟨2, ⋯⟩)) x) = ∑ i_1 ∈ range (oln i), (-1) ^ (ocl i / 2 ^ ↑((fun i => i) ⟨2, ⋯⟩)) * (oco i i_1 * prim (oof i + i_1) x)
  · have a := fun t ht => mem_range.2 (h t ht).2.2.1
    --> a : ∀ t ∈ range (oln i), omir i t ∈ range (oln i)
    have b := fun t ht => (h t ht).2.2.2.1
    --> b : ∀ t ∈ range (oln i), omir i (omir i t) = t
    refine sum_nbij' (omir i) (omir i) a a b b fun t ht => ?_
    --> t : ℕ;  ht : t ∈ range (oln i)  ⊢ … = … * (oco i (omir i t) * prim (oof i + omir i t) x)
    obtain ⟨-, -, -, -, c, d, e, f⟩ := h t ht
    --> c : ∀ k < 3, pw (oof i + omir i t) k = pw (oof i + t) k
    --> d : sad (ps (oof i + omir i t)) = sad (ps (oof i + t))
    --> e : sc (ps (oof i + omir i t)) + sc (ps (oof i + t)) = 2
    --> f : oco i t * (-1) ^ pw (oof i + t) 2 = (-1) ^ (ocl i / 4) * oco i (omir i t)
    have z : sz (ps (oof i + omir i t)) = -sz (ps (oof i + t)) := by
      unfold sz cz; /-> ⊢ (if sc (ps (oof i + omir i t)) = 0 then -2.507 else if sc (ps (oof i + omir i t)) = 1 then 0 else 2.507) = -if sc (ps (oof i + t)) = 0 then -2.507 else if sc (ps (oof i + t)) = 1 then 0 else 2.507 -/ split_ifs <;> first | omega | norm_num
    have g (a A y) : g1 a A (-y) = g1 a (-A) y := by unfold g1; congr 1; /-> ⊢ -a * (-y - A) ^ 2 = -a * (y - -A) ^ 2 -/ ring
    simp [prim, sg, mg_eq, rf_app, c, z, sa, d, g]
    rw [← mul_assoc ((-1) ^ _), ← f, neg_pow]; ring
lemma R4_zero (H : Two.Facts) {p q r s} (hp : p < NM) (hq : q < NM) (hr : r < NM) (hs : s < NM) (k : Fin 3)
    (h : Odd (ocl p / 2 ^ k.val + ocl q / 2 ^ k.val + ocl r / 2 ^ k.val + ocl s / 2 ^ k.val)) : R4 p q r s = 0 := by
  have m := volume_preserving_arrowCongr' (Equiv.refl (Fin 2)) (rf k).toMeasurableEquiv (rf k).measurePreserving
  --> m : MeasurePreserving (⇑(MeasurableEquiv.arrowCongr' (Equiv.refl (Fin 2)) (rf k).toMeasurableEquiv)) volume volume
  suffices R4 p q r s = -1 * R4 p q r s by linarith
  rw [R4, I2, ← integral_const_mul, ← m.integral_comp']; congr 1; funext x
  --> x : Fin 2 → Space  ⊢ (long)
  change gs 2 ‖rf k (x 0) - rf k (x 1)‖ * (orb p (rf k (x 0)) * orb r (rf k (x 0)) * (orb q (rf k (x 1)) * orb s (rf k (x 1)))) = _
  --> ⊢ gs 2 ‖(rf k) (x 0) - (rf k) (x 1)‖ * (orb p ((rf k) (x 0)) * orb r ((rf k) (x 0)) * (orb q ((rf k) (x 1)) * orb s ((rf k) (x 1)))) = -1 * (gs 2 ‖x 0 - x 1‖ * (orb p (x 0) * orb r (x 0) * (orb q (x 1) * orb s (x 1))))
  conv_rhs => rw [← h.neg_one_pow]
  --> ⊢ … = (-1) ^ (ocl p / 2 ^ ↑k + ocl q / 2 ^ ↑k + ocl r / 2 ^ ↑k + ocl s / 2 ^ ↑k) * …
  simp only [← map_sub, LinearIsometryEquiv.norm_map, orb_rf H, hp, hq, hr, hs]; /-> ⊢ gs 2 ‖x 0 - x 1‖ * ((-1) ^ (ocl p / 2 ^ ↑k) * orb p (x 0) * ((-1) ^ (ocl r / 2 ^ ↑k) * orb r (x 0)) * ((-1) ^ (ocl q / 2 ^ ↑k) * orb q (x 1) * ((-1) ^ (ocl s / 2 ^ ↑k) * orb s (x 1)))) = … -/ ring
end B
end
end

-- Module Baz
def Baz.Facts : Prop :=
  (∀ «b» : ℕ, «b» < (8 : ℕ) → (∀ «t» : ℕ, «t» < (Numerics.«bn» «b») → (((Numerics.«bP» «b» «t») < Numerics.«NM») ∧ (((Numerics.«bQ» «b» «t») < Numerics.«NM») ∧ ((Numerics.«bk» (Numerics.«bP» «b» «t») (Numerics.«bQ» «b» «t»)) = «b»))))) ∧
  (∀ «b» : ℕ, «b» < (8 : ℕ) → (∀ «z» : ℕ, «z» < (3 : ℕ) → (∀ «s» : ℕ, «s» < (2 : ℕ) → (Numerics.psd (Numerics.«yr» «z» «b» «s») fun «a» «c» : ℕ => ((if («a» = «c») then ((1 : ℝ)) else (0 : ℝ)) - (∑ «t» ∈ Finset.range (Numerics.«bn» «b»), ((Numerics.«Yw» «z» «b» «s» «a» «t») * (Numerics.«RY» «z» «b» «s» «t» «c»)))))))) ∧
  True
section
open Finset Numerics QM
set_option maxHeartbeats 300000
noncomputable section
namespace B
def pf (p q : ℕ) (y : Config 2) := orb p (y 0) * orb q (y 1)
@[fun_prop] lemma pf_rapid (p q) : Rapid (pf p q) := (orb_trial p).rapid.pair (orb_trial q).rapid
def Ph (b s t : ℕ) (y : Config 2) := pf (bP b t) (bQ b t) y + sgn s * pf (bQ b t) (bP b t) y
@[fun_prop] lemma Ph_rapid (b s t) : Rapid (Ph b s t) := by unfold Ph; /-> ⊢ Rapid fun y => pf (bP b t) (bQ b t) y + sgn s * pf (bQ b t) (bP b t) y -/ fun_prop
lemma sgn_c (s) : sgn s = 1 ∨ sgn s = -1 := by unfold sgn; split_ifs <;> simp
lemma xr_k : ∀ a < 8, ∀ b < 8, ∀ c < 8, ∀ d < 8, xr a b ≠ xr c d → ∃ k : Fin 3, (a / 2^k.val + b / 2^k.val + c / 2^k.val + d / 2^k.val) % 2 = 1 := by
  intro a _ b _ c _ d _ h; by_contra! n
  --> a : ℕ;  a✝³ : a < 8;  b : ℕ;  a✝² : b < 8;  c : ℕ;  a✝¹ : c < 8;  d : ℕ;  a✝ : d < 8
  --> h : xr a b ≠ xr c d;  n : ∀ (k : Fin 3), (a / 2 ^ ↑k + b / 2 ^ ↑k + c / 2 ^ ↑k + d / 2 ^ ↑k) % 2 ≠ 1
  --> ⊢ False
  have k (a b c d : ℕ) (h : (a+b+c+d)%2 ≠ 1) : (a+b)%2 = (c+d)%2 := by clear * - h; omega
  have x := k _ _ _ _ (n 0); have y := k _ _ _ _ (n 1); have z := k _ _ _ _ (n 2)
  --> x : (a / 2 ^ ↑0 + b / 2 ^ ↑0) % 2 = (c / 2 ^ ↑0 + d / 2 ^ ↑0) % 2
  --> y : (a / 2 ^ ↑1 + b / 2 ^ ↑1) % 2 = (c / 2 ^ ↑1 + d / 2 ^ ↑1) % 2
  --> z : (a / 2 ^ ↑2 + b / 2 ^ ↑2) % 2 = (c / 2 ^ ↑2 + d / 2 ^ ↑2) % 2
  simp at x y z; /-> x : (a + b) % 2 = (c + d) % 2;  y : (a / 2 + b / 2) % 2 = (c / 2 + d / 2) % 2;  z : (a / 4 + b / 4) % 2 = (c / 4 + d / 4) % 2 -/ exact h (by simp only [xr, x, y, z])
lemma xr_eq (a b c d) : xr a b = xr c d ↔ (a+b+c+d)%2 = 0 ∧ (a/2+b/2+c/2+d/2)%2 = 0 ∧ (a/4+b/4+c/4+d/4)%2 = 0 := …  -- left out, as it's proved elsewhere
lemma xr_lt (a b) : xr a b < 8 := by
  have (a b c : ℕ) : a%2+2*(b%2)+4*(c%2) < 8 := by omega
  exact this ..
lemma bk_comm (p q) : bk p q = bk q p := by simp only [bk, xr, add_comm]
def Rw (y : Config 2) := gs 2 ‖y 0 - y 1‖
@[fun_prop] lemma Rw_slow : Slow Rw := gs_pair ..
lemma Ph_gram (T : Two.Facts) (H : Baz.Facts) {b c s e t u} (hb : b < 8) (hc : c < 8) (hs : s < 2) (he : e < 2) (ht : t < bn b) (hu : u < bn c) :
    ∫ y, Ph b s t y * (Rw y * Ph c e u y) = if (b,s) = (c,e) then Gm b s t u else 0 := by
  obtain ⟨hp, hq, k⟩ := H.1 b hb t ht; obtain ⟨hr, hv, l⟩ := H.1 c hc u hu
  --> hp : bP b t < NM;  hq : bQ b t < NM;  k : bk (bP b t) (bQ b t) = b;  hr : bP c u < NM
  --> hv : bQ c u < NM;  l : bk (bP c u) (bQ c u) = c
  have E (p q r s) : R4 p q r s = ∫ y, pf p q y * (Rw y * pf r s y) := by
    unfold R4 I2 pf Rw; congr 1; funext y; /-> y : Config 2  ⊢ gs 2 ‖y 0 - y 1‖ * ((fun x => orb p x * orb r x) (y 0) * (fun x => orb q x * orb s x) (y 1)) = orb p (y 0) * orb q (y 1) * (gs 2 ‖y 0 - y 1‖ * (orb r (y 0) * orb s (y 1))) -/ ring
  have Z {p q r s} (hp : p < NM) (hq : q < NM) (hr : r < NM) (hs : s < NM) (h : bk p q ≠ bk r s) : R4 p q r s = 0 := by
    obtain ⟨k, hk⟩ := xr_k _ (T.2.1 p hp).2 _ (T.2.1 q hq).2 _ (T.2.1 r hr).2 _ (T.2.1 s hs).2 h
    --> k : Fin 3;  hk : (ocl p / 2 ^ ↑k + ocl q / 2 ^ ↑k + ocl r / 2 ^ ↑k + ocl s / 2 ^ ↑k) % 2 = 1
    exact R4_zero T hp hq hr hs k (Nat.odd_iff.2 hk)
  trans R4 (bP b t) (bQ b t) (bP c u) (bQ c u) + sgn e * R4 (bP b t) (bQ b t) (bQ c u) (bP c u) + sgn s * R4 (bQ b t) (bP b t) (bP c u) (bQ c u) + sgn s * sgn e * R4 (bQ b t) (bP b t) (bQ c u) (bP c u)
  --> ⊢ … = R4 (bP b t) (bQ b t) (bP c u) (bQ c u) + sgn e * R4 (bP b t) (bQ b t) (bQ c u) (bP c u) + sgn s * R4 (bQ b t) (bP b t) (bP c u) (bQ c u) + sgn s * sgn e * R4 (bQ b t) (bP b t) (bQ c u) (bP c u)
  · simp (disch := fun_prop) only [E, ← integral_const_mul, ← integral_add]; congr 1; funext y; unfold Ph; /-> y : Config 2  ⊢ (pf (bP b t) (bQ b t) y + sgn s * pf (bQ b t) (bP b t) y) * (Rw y * (pf (bP c u) (bQ c u) y + sgn e * pf (bQ c u) (bP c u) y)) = pf (bP b t) (bQ b t) y * (Rw y * pf (bP c u) (bQ c u) y) + sgn e * (pf (bP b t) (bQ b t) y * (Rw y * pf (bQ c u) (bP c u) y)) + sgn s * (pf (bQ b t) (bP b t) y * (Rw y * pf (bP c u) (bQ c u) y)) + sgn s * sgn e * (pf (bQ b t) (bP b t) y * (Rw y * pf (bQ c u) (bP c u) y)) -/ ring
  --> ⊢ R4 (bP b t) (bQ b t) (bP c u) (bQ c u) + sgn e * R4 (bP b t) (bQ b t) (bQ c u) (bP c u) + sgn s * R4 (bQ b t) (bP b t) (bP c u) (bQ c u) + sgn s * sgn e * R4 (bQ b t) (bP b t) (bQ c u) (bP c u) = …
  rw [R4_swap (bQ b t), R4_swap (bQ b t)]
  --> ⊢ … + sgn s * R4 (bP b t) (bQ b t) (bQ c u) (bP c u) + sgn s * sgn e * R4 (bP b t) (bQ b t) (bP c u) (bQ c u) = …
  by_cases h : b = c
  --> h : b = c
  · subst h; simp only [Gm, RI_eq T, ht, hu, hp, hq, hr, hv]
    --> hc : b < 8;  hu : u < bn b;  hr : bP b u < NM;  hv : bQ b u < NM;  l : bk (bP b u) (bQ b u) = b
    --> ⊢ R4 (bP b t) (bQ b t) (bP b u) (bQ b u) + sgn e * R4 (bP b t) (bQ b t) (bQ b u) (bP b u) + sgn s * R4 (bP b t) (bQ b t) (bQ b u) (bP b u) + sgn s * sgn e * R4 (bP b t) (bQ b t) (bP b u) (bQ b u) = if (b, s) = (b, e) then if True ∧ True then 2 * (R4 (bP b t) (bQ b t) (bP b u) (bQ b u) + sgn s * R4 (bP b t) (bQ b t) (bQ b u) (bP b u)) else 0 else 0
    interval_cases s <;> interval_cases e <;> simp [sgn] <;> ring
  --> h : ¬b = c
  · rw [Z hp hq hr hv (by omega), Z hp hq hv hr (by rw [bk_comm (bQ c u)]; omega)]; /-> ⊢ 0 + sgn e * 0 + sgn s * 0 + sgn s * sgn e * 0 = if (b, s) = (c, e) then Gm b s t u else 0 -/ simp [h]
def K4 (K : ℕ → ℕ → ℕ → ℕ → ℝ) (b s t u : ℕ) := K (bP b t) (bQ b t) (bP b u) (bQ b u) + K (bQ b t) (bP b t) (bQ b u) (bP b u) + sgn s * (K (bP b t) (bQ b t) (bQ b u) (bP b u) + K (bQ b t) (bP b t) (bP b u) (bQ b u))
def LY (z : ℕ) (K : ℕ → ℕ → ℕ → ℕ → ℝ) := ∑ B ∈ range 8 ×ˢ range 2, ∑ t ∈ range (bn B.1), ∑ u ∈ range (bn B.1), YY z B.1 B.2 t u * K4 K B.1 B.2 t u
def Wp (r : ℝ) := 1 / r + shift - gs 0 r
@[fun_prop] lemma Wp_w {n} (i j : Fin n) : Weight fun x : Config n => Wp ‖x i - x j‖ := by
  have := gs_pair 0 i j
  --> this : Slow fun x => gs 0 ‖x i - x j‖
  exact Weight.sub (by fun_prop) this.weight
lemma Gt_quad (b s n c) : quad n (Gm b s) c = quad n (Gt b s) c := by
  have : quad n (fun t u => Gm b s t u + Gm b s u t) c = quad n (fun t u => Gt b s t u + Gt b s u t) c :=
    quad_congr (fun t _ u _ => by
      --> t : ℕ;  x✝¹ : t < n;  u : ℕ;  x✝ : u < n  ⊢ Gm b s t u + Gm b s u t = Gt b s t u + Gt b s u t
      rcases lt_trichotomy t u with h | rfl | h
      --> h : t < u
      · simp [Gt, h, h.ne', h.not_gt, add_comm]
      --> ⊢ Gm b s t t + Gm b s t t = Gt b s t t + Gt b s t t
      · simp [Gt]
      --> h : u < t
      · simp [Gt, h, h.ne', h.not_gt]) c
  rw [quad_add, quad_add, quad_transpose (A := Gm b s), quad_transpose (A := Gt b s)] at this; /-> this : quad n (Gm b s) c + quad n (Gm b s) c = quad n (Gt b s) c + quad n (Gt b s) c -/ linarith
lemma baz (C : Cell.Facts) (T : Two.Facts) (H : Baz.Facts) {z} (hz : z < 3) {f : Config 2 → ℝ} (hf : Rapid f) :
    LY z (fun p q r s => (∫ y, pf p q y * f y) * ∫ y, pf r s y * f y) ≤ ∫ y, Wp ‖y 0 - y 1‖ * f y ^ 2 := by
  let o (B : ℕ × ℕ) (t) := ∫ y, Ph B.1 B.2 t y * f y
  let d (B : ℕ × ℕ) (a) := ∑ t ∈ range (bn B.1), Yv z B.1 B.2 t a * o B t
  let c (B : ℕ × ℕ) (t) := ∑ a ∈ range (yr z B.1 B.2), d B a * Yv z B.1 B.2 t a
  obtain ⟨g, eg⟩ : ∃ g : ℕ × ℕ → Config 2 → ℝ, g = fun B y => ∑ t ∈ range (bn B.1), c B t * Ph B.1 B.2 t y := ⟨_, rfl⟩
  have hg (B) : Rapid (g B) := by rw [eg]; /-> ⊢ Rapid ((fun B y => ∑ t ∈ range (bn B.1), c B t * Ph B.1 B.2 t y) B) -/ fun_prop
  have A (B) : ∫ y, g B y * f y = ∑ a ∈ range (yr z B.1 B.2), d B a ^ 2 := by
    trans ∑ t ∈ range (bn B.1), c B t * o B t
    --> ⊢ ∫ (y : Config 2), g B y * f y = ∑ t ∈ range (bn B.1), c B t * o B t
    · simp (disch := fun_prop) only [eg, sum_mul, mul_assoc, integral_finsetSum, integral_const_mul, o]
    --> ⊢ ∑ t ∈ range (bn B.1), c B t * o B t = ∑ a ∈ range (yr z B.1 B.2), d B a ^ 2
    simp only [c, sum_mul]; rw [sum_comm]; simp only [mul_assoc, ← mul_sum, sq]; /-> ⊢ ∑ x ∈ range (yr z B.1 B.2), d B x * ∑ i ∈ range (bn B.1), Yv z B.1 B.2 i x * o B i = ∑ x ∈ range (yr z B.1 B.2), d B x * d B x -/ rfl
  have GG (B) (hB : B ∈ range 8 ×ˢ range 2) (D) (hD : D ∈ range 8 ×ˢ range 2) : ∫ y, g B y * (Rw y * g D y) ≤ if B = D then ∑ a ∈ range (yr z B.1 B.2), d B a ^ 2 else 0 := by
    simp only [mem_product, mem_range] at hB hD
    --> hB : B.1 < 8 ∧ B.2 < 2;  hD : D.1 < 8 ∧ D.2 < 2
    simp only [eg, mul_sum _ _ (Rw _), mul_left_comm (Rw _)]
    --> ⊢ ∫ (y : Config 2), (∑ t ∈ range (bn B.1), c B t * Ph B.1 B.2 t y) * ∑ x ∈ range (bn D.1), c D x * (Rw y * Ph D.1 D.2 x y) ≤ …
    rw [integral_sum_mul_sum _ _ _ _ (by intros; fun_prop), sum_congr rfl fun t ht => sum_congr rfl fun u hu => by rw [Ph_gram T H hB.1 hD.1 hB.2 hD.2 (mem_range.1 ht) (mem_range.1 hu)]]
    --> ⊢ ∑ t ∈ range (bn B.1), ∑ u ∈ range (bn D.1), (c B t * if (B.1, B.2) = (D.1, D.2) then Gm B.1 B.2 t u else 0) * c D u ≤ …
    by_cases h : B = D
    --> h : B = D
    · subst h; simp only [if_true]
      --> hD : B.1 < 8 ∧ B.2 < 2
      --> ⊢ ∑ x ∈ range (bn B.1), ∑ x_1 ∈ range (bn B.1), c B x * Gm B.1 B.2 x x_1 * c B x_1 ≤ …
      have := quad_le (H.2.1 _ hB.1 z hz _ hB.2) (d B)
      --> this : quad (yr z B.1 B.2) (fun i j => ∑ t ∈ range (bn B.1), Yw z B.1 B.2 i t * RY z B.1 B.2 t j) (d B) ≤ quad (yr z B.1 B.2) (fun i j => if i = j then 1 else 0) (d B)
      rw [quad_diagonal (fun _ => _)] at this
      --> this : … ≤ ∑ i ∈ range (yr z B.1 B.2), 1 * d B i ^ 2
      refine le_trans (le_of_eq ((Gt_quad ..).trans <| (quad_conj _ (fun a t => Yv z B.1 B.2 t a) (d B)).trans (quad_congr (fun a _ e he => sum_congr rfl fun t ht => ?_) _))) (this.trans_eq (by simp))
      --> a : ℕ;  x✝ : a < yr z B.1 B.2;  e : ℕ;  he : e < yr z B.1 B.2;  t : ℕ;  ht : t ∈ range (bn B.1)
      --> ⊢ ∑ j ∈ range (bn B.1), Yv z B.1 B.2 t a * Gt B.1 B.2 t j * Yv z B.1 B.2 j e = Yw z B.1 B.2 a t * RY z B.1 B.2 t e
      rw [RY, if_pos ⟨mem_range.1 ht, he⟩]; simp only [Yw, mul_sum, mul_assoc]
      --> ⊢ ∑ x ∈ range (bn B.1), Yv z B.1 B.2 t a * (Gt B.1 B.2 t x * Yv z B.1 B.2 x e) = ∑ i ∈ range (t + 1), Yv z B.1 B.2 t a * (Gt B.1 B.2 t i * Yv z B.1 B.2 i e)
      exact (sum_subset (range_mono (Nat.succ_le_of_lt (mem_range.1 ht))) fun u _ h => by
        --> u : ℕ;  x✝ : u ∈ range (bn B.1);  h : u ∉ range t.succ
        --> ⊢ Yv z B.1 B.2 t a * (Gt B.1 B.2 t u * Yv z B.1 B.2 u e) = 0
        rw [mem_range] at h; rw [Gt, if_neg (by omega), if_neg (by omega)]; simp).symm
    --> h : ¬B = D
    · simp [h]
  have W := Wp_w (n := 2) 0 1
  --> W : Weight fun x => Wp ‖x 0 - x 1‖
  have P : ∫ y, (2 * ∑ B ∈ range 8 ×ˢ range 2, g B y * f y - ∑ B ∈ range 8 ×ˢ range 2, ∑ D ∈ range 8 ×ˢ range 2, g B y * (Rw y * g D y)) ≤ ∫ y, Wp ‖y 0 - y 1‖ * f y ^ 2 := by
    refine integral_mono_ae (by fun_prop) (W.mul_rapid (by fun_prop)).integrable ?_
    --> ⊢ (fun y => …) ≤ᵐ[volume] fun y => Wp ‖y 0 - y 1‖ * f y ^ 2
    filter_upwards [ae_distinct] with y hy
    --> y : Config 2;  hy : ∀ (i j : Fin 2), i ≠ j → y i ≠ y j  ⊢ … ≤ Wp ‖y 0 - y 1‖ * f y ^ 2
    refine le_of_eq_of_le ?_ (ptB C (norm_sub_pos_iff.2 (hy 0 1 (by decide))) (∑ B ∈ range 8 ×ˢ range 2, g B y) (f y))
    --> ⊢ … = 2 * ((∑ B ∈ range 8 ×ˢ range 2, g B y) * f y) - gs 2 ‖y 0 - y 1‖ * (∑ B ∈ range 8 ×ˢ range 2, g B y) ^ 2
    simp only [← mul_sum, ← sum_mul, Rw]; /-> ⊢ 2 * ((∑ i ∈ range 8 ×ˢ range 2, g i y) * f y) - (∑ i ∈ range 8 ×ˢ range 2, g i y) * (gs 2 ‖y 0 - y 1‖ * ∑ i ∈ range 8 ×ˢ range 2, g i y) = 2 * ((∑ i ∈ range 8 ×ˢ range 2, g i y) * f y) - gs 2 ‖y 0 - y 1‖ * (∑ i ∈ range 8 ×ˢ range 2, g i y) ^ 2 -/ ring
  simp (disch := fun_prop) only [integral_sub, integral_const_mul, integral_finsetSum, A] at P
  --> P : 2 * ∑ x ∈ range 8 ×ˢ range 2, ∑ a ∈ range (yr z x.1 x.2), d x a ^ 2 - ∑ x ∈ range 8 ×ˢ range 2, ∑ i ∈ range 8 ×ˢ range 2, ∫ (a : Config 2), g x a * (Rw a * g i a) ≤ …
  have Q := sum_le_sum fun B hB => (sum_le_sum (GG B hB)).trans_eq (sum_ite_eq_of_mem _ _ _ hB)
  --> Q : ∑ i ∈ range 8 ×ˢ range 2, ∑ i_1 ∈ range 8 ×ˢ range 2, ∫ (y : Config 2), g i y * (Rw y * g i_1 y) ≤ ∑ i ∈ range 8 ×ˢ range 2, ∑ a ∈ range (yr z i.1 i.2), d i a ^ 2
  refine le_trans (le_of_eq (b := ∑ B ∈ range 8 ×ˢ range 2, ∑ a ∈ range (yr z B.1 B.2), d B a ^ 2) (sum_congr rfl fun B _ => ?_)) (by linarith)
  --> B : ℕ × ℕ;  x✝ : B ∈ range 8 ×ˢ range 2
  --> ⊢ ∑ t ∈ range (bn B.1), ∑ u ∈ range (bn B.1), YY z B.1 B.2 t u * K4 (fun p q r s => …) B.1 B.2 t u = ∑ a ∈ range (yr z B.1 B.2), d B a ^ 2
  simp only [sq, d, ← quad_outer, ← quad_sum]
  --> ⊢ … = quad (bn B.1) (fun i j => ∑ a ∈ range (yr z B.1 B.2), Yv z B.1 B.2 i a * Yv z B.1 B.2 j a) (o B)
  refine sum_congr rfl fun t _ => sum_congr rfl fun u _ => ?_
  --> t : ℕ;  x✝¹ : t ∈ range (bn B.1);  u : ℕ;  x✝ : u ∈ range (bn B.1)  ⊢ … = o B t * … t u * o B u
  change _ = _ * YY z B.1 B.2 t u * _
  --> ⊢ … = o B t * YY z B.1 B.2 t u * o B u
  simp (disch := fun_prop) only [o, Ph, add_mul (pf ..), mul_assoc (sgn _), integral_add, integral_const_mul, K4]
  rcases sgn_c B.2 with h | h <;> rw [h] <;> ring
lemma LY_sum {ι} (z) (I : Finset ι) (K : ι → ℕ → ℕ → ℕ → ℕ → ℝ) : LY z (fun p q r s => ∑ i ∈ I, K i p q r s) = ∑ i ∈ I, LY z (K i) := by
  simp only [LY, K4, ← sum_add_distrib, mul_sum, sum_comm (t := I)]
lemma baz6 (C : Cell.Facts) (T : Two.Facts) (H : Baz.Facts) {z} (hz : z < 3) {ψ : Config 6 → ℝ} (hψ : Test ψ) :
    LY z (fun p q r s => ∑ a ∈ range 2, ∑ b ∈ range 2, spinRdm₂ 3 ψ a b (orb p) (orb q) (orb r) (orb s)) ≤
      2 * ∑ i, ∑ j ∈ Iio i, ∫ x, Wp ‖x i - x j‖ * ψ x ^ 2 := by
  have k (i j : Fin 6) (h : i ≠ j) : LY z (fun p q r s => rdm₂ ψ i j (pf p q) (pf r s)) ≤ ∫ x, Wp ‖x i - x j‖ * ψ x ^ 2 := by
    let s := Slice.several ![i,j] (Slice.injective_pair h)
    have L (p q r t) := s.lifts_overlaps hψ.trial.rapid (pf_rapid p q).weight (pf_rapid r t).weight
    --> L : ∀ (p q r t : ℕ), s.Lifts ψ (fun u => (∫ (y : Config (Nat.succ 0).succ), pf p q y * u y) * ∫ (y : Config (Nat.succ 0).succ), pf r t y * u y) (s.rdm ψ (pf p q) (pf r t))
    have : s.Lifts ψ (fun f => LY z fun p q r s => (∫ y, pf p q y * f y) * ∫ y, pf r s y * f y) (LY z fun p q r t => s.rdm ψ (pf p q) (pf r t)) :=
      .sum _ fun _ _ => .sum _ fun _ _ => .sum _ fun _ _ => (((L ..).add (L ..)).add (((L ..).add (L ..)).const_mul _)).const_mul _
    have := this.le (s.lifts_mean hψ.trial.rapid (Wp_w 0 1)) fun x => baz C T H hz (s.test hψ x).trial.rapid
    --> this : (LY z fun p q r t => s.rdm ψ (pf p q) (pf r t)) ≤ ∫ (x : Config 6), Wp ‖s.get x 0 - s.get x 1‖ * ψ x ^ 2
    simp only [s, Slice.pair_rdm] at this; /-> this : (LY z fun p q r t => rdm₂ ψ i j (pf p q) (pf r t)) ≤ ∫ (x : Config 6), Wp ‖(Slice.several ![i, j] ⋯).get x 0 - (Slice.several ![i, j] ⋯).get x 1‖ * ψ x ^ 2 -/ exact this
  simp only [spinRdm₂, LY_sum]; rw [← sum_pairs_by_spin]; simp only [mul_sum]
  --> ⊢ ∑ i, ∑ j < i, ((LY z fun p q r s => rdm₂ ψ i j (fun y => orb p (y 0) * orb q (y 1)) fun y => orb r (y 0) * orb s (y 1)) + LY z fun p q r s => rdm₂ ψ j i (fun y => orb p (y 0) * orb q (y 1)) fun y => orb r (y 0) * orb s (y 1)) ≤ ∑ x, ∑ i < x, 2 * ∫ (x_1 : Config 6), Wp ‖x_1 x - x_1 i‖ * ψ x_1 ^ 2
  refine sum_le_sum fun i _ => sum_le_sum fun j hj => (add_le_add (k i j (mem_Iio.1 hj).ne') (k j i (mem_Iio.1 hj).ne)).trans_eq ?_
  --> i : Fin 6;  x✝ : i ∈ univ;  j : Fin 6;  hj : j ∈ Iio i
  --> ⊢ (∫ (x : Config 6), Wp ‖x i - x j‖ * ψ x ^ 2) + ∫ (x : Config 6), Wp ‖x j - x i‖ * ψ x ^ 2 = 2 * ∫ (x : Config 6), Wp ‖x i - x j‖ * ψ x ^ 2
  rw [two_mul]; congr 2; funext x; /-> x : Config 6  ⊢ Wp ‖x j - x i‖ * ψ x ^ 2 = Wp ‖x i - x j‖ * ψ x ^ 2 -/ rw [norm_sub_rev]
end B
end
end

-- Module Rdm
section
open Finset Numerics QM SpinOrbitals
set_option maxHeartbeats 300000
noncomputable section
namespace B
lemma pk_inner {X : Type*} (v : X → Fock) : PosKernel fun x y => inner ℝ (v x) (v y) :=
  ⟨fun _ _ => real_inner_comm .., fun n c x => (real_inner_self_nonneg (x := ∑ i, c i • v (x i))).trans_eq (by
    rw [sum_inner]; refine sum_congr rfl fun _ _ => ?_
    rw [inner_sum]; exact sum_congr rfl fun _ _ => by rw [real_inner_smul_left, real_inner_smul_right]; ring)⟩
lemma pk_congr {X : Type*} {K L : X → X → ℝ} (h : PosKernel K) (e : ∀ x y, K x y = L x y) : PosKernel L := funext₂ e ▸ h
lemma pk_tr {X : Type*} {K L : X → X → ℝ} (h : PosKernel K) (g : PosKernel L) (s : Finset X) : 0 ≤ ∑ x ∈ s, ∑ y ∈ s, K x y * L x y := by
  simpa using (h.mul g).sum_nonneg s (fun _ => 1) id
abbrev MM := SpinOrbitals (· % 2) (spinCount 6 3)
variable (m : MM)
def ga1 (p q : ℕ) := ∑ a ∈ range 2, m.γ (2*p+a) (2*q+a)
def Ga (p q r s : ℕ) := ∑ a ∈ range 2, ∑ b ∈ range 2, m.Γ (2*p+a) (2*q+b) (2*r+a) (2*s+b)
lemma s2 (f : ℕ → ℝ) : ∑ a ∈ range 2, f a = f 0 + f 1 := by simp [sum_range_succ]
lemma Gsw (p q r s) : m.Γ p q r s = m.Γ q p s r := by rw [m.Γ_swap_left, m.Γ_swap_right, neg_neg]
lemma Ga_swap (p q r s) : Ga m p q r s = Ga m q p s r := by
  rw [Ga, sum_comm]; /-> ⊢ ∑ y ∈ range 2, ∑ x ∈ range 2, Γ m (2 * p + x) (2 * q + y) (2 * r + x) (2 * s + y) = Ga m q p s r -/ exact sum_congr rfl fun _ _ => sum_congr rfl fun _ _ => Gsw ..
lemma ga_pk : PosKernel (ga1 m) := PosKernel.sum fun a _ => pk_inner fun p => m.a (2*p+a) m.Ψ
lemma dd (p q : ℕ) : δ (2*p) (2*q) = δ p q ∧ δ (2*p+1) (2*q+1) = δ p q ∧ δ (2*p) (2*q+1) = 0 ∧ δ (2*p+1) (2*q) = 0 := by
  unfold δ; grind
lemma h_pk : PosKernel fun p q => 2 * δ p q - ga1 m p q :=
  pk_congr (PosKernel.sum (s := range 2) fun a _ => pk_inner fun p => m.c (2*p+a) m.Ψ) fun p q => by
    --> ⊢ ∑ a ∈ range 2, inner ℝ ((m.c (2 * p + a)) m.Ψ) ((m.c (2 * q + a)) m.Ψ) = 2 * δ p q - ga1 m p q
    rw [(ga_pk m).symm]; simp only [s2, m.inner_c, m.normal, ga1, γ, add_zero, dd]; /-> ⊢ δ p q * 1 - inner ℝ ((m.a (2 * q)) m.Ψ) ((m.a (2 * p)) m.Ψ) + (δ p q * 1 - inner ℝ ((m.a (2 * q + 1)) m.Ψ) ((m.a (2 * p + 1)) m.Ψ)) = 2 * δ p q - (inner ℝ ((m.a (2 * q)) m.Ψ) ((m.a (2 * p)) m.Ψ) + inner ℝ ((m.a (2 * q + 1)) m.Ψ) ((m.a (2 * p + 1)) m.Ψ)) -/ ring
lemma P_pk (e : ℝ) (he : e = 1 ∨ e = -1) : PosKernel fun x y : ℕ × ℕ => 2 * (Ga m x.1 x.2 y.1 y.2 + e * Ga m x.1 x.2 y.2 y.1) :=
  pk_congr (PosKernel.sum (s := range 2) fun a _ => PosKernel.sum (s := range 2) fun b _ => pk_inner fun x : ℕ × ℕ =>
    m.a (2*x.2+b) (m.a (2*x.1+a) m.Ψ) + e • m.a (2*x.1+b) (m.a (2*x.2+a) m.Ψ)) fun (p,q) (r,s) => by
    --> ⊢ ∑ a ∈ range 2, ∑ a_1 ∈ range 2, inner ℝ ((m.a (2 * (p, q).2 + a_1)) ((m.a (2 * (p, q).1 + a)) m.Ψ) + e • (m.a (2 * (p, q).1 + a_1)) ((m.a (2 * (p, q).2 + a)) m.Ψ)) ((m.a (2 * (r, s).2 + a_1)) ((m.a (2 * (r, s).1 + a)) m.Ψ) + e • (m.a (2 * (r, s).1 + a_1)) ((m.a (2 * (r, s).2 + a)) m.Ψ)) = 2 * (Ga m (p, q).1 (p, q).2 (r, s).1 (r, s).2 + e * Ga m (p, q).1 (p, q).2 (r, s).2 (r, s).1)
    have a := Ga_swap m p q r s; have b := Ga_swap m p q s r
    --> a : Ga m p q r s = Ga m q p s r;  b : Ga m p q s r = Ga m q p r s
    simp only [Ga, Γ, s2, inner_add_left, inner_add_right, real_inner_smul_left, real_inner_smul_right] at *
    rcases he with rfl | rfl <;> linarith
def EX (a b : ℕ) (x : ℕ × ℕ) := m.c (2*x.1+a) (m.a (2*x.2+b) m.Ψ)
lemma EX_in (a b c d p q r s) : inner ℝ (EX m a b (p,q)) (EX m c d (r,s)) = δ (2*p+a) (2*r+c) * m.γ (2*q+b) (2*s+d) + m.Γ (2*q+b) (2*r+c) (2*p+a) (2*s+d) := by
  rw [EX, EX, m.G, m.Γ_swap_right]; /-> ⊢ δ (2 * (p, q).1 + a) (2 * (r, s).1 + c) * γ m (2 * (p, q).2 + b) (2 * (r, s).2 + d) - -Γ m (2 * (p, q).2 + b) (2 * (r, s).1 + c) (2 * (p, q).1 + a) (2 * (r, s).2 + d) = … -/ ring
lemma G_pk (c : ℕ → ℕ → ℝ) : PosKernel fun x y : ℕ × ℕ => δ x.1 y.1 * ga1 m x.2 y.2 + Ga m x.2 y.1 x.1 y.2 - c y.1 y.2 * ga1 m x.1 x.2 - c x.1 x.2 * ga1 m y.1 y.2 + c x.1 x.2 * c y.1 y.2 :=
  pk_congr (pk_inner fun x => EX m 0 0 x + EX m 1 1 x - c x.1 x.2 • m.Ψ) fun (p,q) (r,s) => by
    --> ⊢ inner ℝ (EX m 0 0 (p, q) + EX m 1 1 (p, q) - c (p, q).1 (p, q).2 • m.Ψ) (EX m 0 0 (r, s) + EX m 1 1 (r, s) - c (r, s).1 (r, s).2 • m.Ψ) = δ (p, q).1 (r, s).1 * ga1 m (p, q).2 (r, s).2 + Ga m (p, q).2 (r, s).1 (p, q).1 (r, s).2 - c (r, s).1 (r, s).2 * ga1 m (p, q).1 (p, q).2 - c (p, q).1 (p, q).2 * ga1 m (r, s).1 (r, s).2 + c (p, q).1 (p, q).2 * c (r, s).1 (r, s).2
    have a (a p q) : inner ℝ (EX m a a (p,q)) m.Ψ = m.γ (2*p+a) (2*q+a) := by rw [EX, m.adjoint, real_inner_comm]; /-> ⊢ inner ℝ ((m.a (2 * (p, q).1 + a)) m.Ψ) ((m.a (2 * (p, q).2 + a)) m.Ψ) = γ m (2 * p + a) (2 * q + a) -/ rfl
    simp only [inner_add_left, inner_add_right, inner_sub_left, inner_sub_right, real_inner_smul_left, real_inner_smul_right, EX_in, real_inner_comm (EX ..) m.Ψ, a, m.normal, Ga, ga1, s2, add_zero, dd]; ring
lemma T_pk : PosKernel fun x y : ℕ × ℕ => 3 * (δ x.1 y.1 * ga1 m x.2 y.2) - 2 * Ga m x.2 y.1 y.2 x.1 - Ga m x.2 y.1 x.1 y.2 := by
  have h := (pk_inner (EX m 0 1)).add (pk_inner (EX m 1 0))
  --> h : PosKernel fun x y => inner ℝ (EX m 0 1 x) (EX m 0 1 y) + inner ℝ (EX m 1 0 x) (EX m 1 0 y)
  refine pk_congr ((h.add h).add (pk_inner fun x => EX m 0 0 x - EX m 1 1 x)) fun (p,q) (r,s) => ?_
  --> x✝¹ x✝ : ℕ × ℕ;  p q r s : ℕ
  --> ⊢ inner ℝ (EX m 0 1 (p, q)) (EX m 0 1 (r, s)) + inner ℝ (EX m 1 0 (p, q)) (EX m 1 0 (r, s)) + (inner ℝ (EX m 0 1 (p, q)) (EX m 0 1 (r, s)) + inner ℝ (EX m 1 0 (p, q)) (EX m 1 0 (r, s))) + inner ℝ (EX m 0 0 (p, q) - EX m 1 1 (p, q)) (EX m 0 0 (r, s) - EX m 1 1 (r, s)) = 3 * (δ (p, q).1 (r, s).1 * ga1 m (p, q).2 (r, s).2) - 2 * Ga m (p, q).2 (r, s).1 (r, s).2 (p, q).1 - Ga m (p, q).2 (r, s).1 (p, q).1 (r, s).2
  simp only [inner_sub_left, inner_sub_right, EX_in, Ga, ga1, m.Γ_swap_right _ _ (2*s+_) (2*p+_)]
  simp only [s2, add_zero, dd]; ring
lemma Q_pk : PosKernel fun x y : ℕ × ℕ => δ x.1 y.1 * δ x.2 y.2 * 4 - δ x.1 y.2 * δ x.2 y.1 * 2 - δ x.1 y.1 * ga1 m x.2 y.2 * 2 - δ x.2 y.2 * ga1 m x.1 y.1 * 2 + δ x.1 y.2 * ga1 m x.2 y.1 + δ x.2 y.1 * ga1 m x.1 y.2 + Ga m x.1 x.2 y.1 y.2 :=
  pk_congr (PosKernel.sum (s := range 2) fun a _ => PosKernel.sum (s := range 2) fun b _ => pk_inner fun x : ℕ × ℕ => m.c (2*x.1+a) (m.c (2*x.2+b) m.Ψ)) fun (p,q) (r,s) => by
    simp only [m.Q, Ga, ga1, m.Γ_comm (2*r+_), m.γ_comm (2*r+_), m.γ_comm (2*s+_)]
    simp only [s2, add_zero, dd]; ring
lemma out_psd (M n : ℕ) {b} (hb : b < 2) (v : ℕ → Fock) : psd n fun i j => inner ℝ (v i) (m.total b (v j)) - ∑ r ∈ range M, inner ℝ (m.a (2*r+b) (v i)) (m.a (2*r+b) (v j)) :=
  psd_congr (m.psd_outside b (I := (range M).image (2*·+b)) (by simp; omega) n v) fun i _ j _ => by
    --> ⊢ inner ℝ (v i) ((m.total b) (v j)) - ∑ r ∈ image (fun x => 2 * x + b) (range M), inner ℝ ((m.a r) (v i)) ((m.a r) (v j)) = inner ℝ (v i) ((m.total b) (v j)) - ∑ r ∈ range M, inner ℝ ((m.a (2 * r + b)) (v i)) ((m.a (2 * r + b)) (v j))
    rw [sum_image (by intro _ _ _ _; /-> a✝¹ : x₁✝ ∈ ↑(range M);  a✝ : x₂✝ ∈ ↑(range M)  ⊢ (fun x => 2 * x + b) x₁✝ = (fun x => 2 * x + b) x₂✝ → x₁✝ = x₂✝ -/ simp)]
lemma C_psd (M : ℕ) : psd M fun p q => 5 * ga1 m p q - ∑ r ∈ range M, Ga m p r q r := by
  have h (a b) (hb : b < 2) := out_psd m M M hb fun p => m.a (2*p+a) m.Ψ
  --> h : ∀ (a b : ℕ), b < 2 → psd M fun i j => inner ℝ ((m.a (2 * i + a)) m.Ψ) ((m.total b) ((m.a (2 * j + a)) m.Ψ)) - ∑ r ∈ range M, inner ℝ ((m.a (2 * r + b)) ((m.a (2 * i + a)) m.Ψ)) ((m.a (2 * r + b)) ((m.a (2 * j + a)) m.Ψ))
  refine psd_congr (psd_add (psd_add (h 0 0 (by omega)) (h 0 1 (by omega))) (psd_add (h 1 0 (by omega)) (h 1 1 (by omega)))) fun p _ q _ => ?_
  --> p : ℕ;  x✝¹ : p < M;  q : ℕ;  x✝ : q < M  ⊢ (long)
  simp [m.total_a, m.total_Ψ, δ, spinCount, Ga, ga1, s2, sum_add_distrib, Γ, γ, inner_sub_right, real_inner_smul_right]; ring
lemma D_psd (M : ℕ) : psd M fun p q => δ p q * (12 - 2 * ∑ r ∈ range M, ga1 m r r) - (5 * ga1 m p q - ∑ r ∈ range M, Ga m p r q r) := by
  have h (a b) (hb : b < 2) := out_psd m M M hb fun p => m.c (2*p+a) m.Ψ
  --> h : ∀ (a b : ℕ), b < 2 → psd M fun i j => inner ℝ ((m.c (2 * i + a)) m.Ψ) ((m.total b) ((m.c (2 * j + a)) m.Ψ)) - ∑ r ∈ range M, inner ℝ ((m.a (2 * r + b)) ((m.c (2 * i + a)) m.Ψ)) ((m.a (2 * r + b)) ((m.c (2 * j + a)) m.Ψ))
  refine psd_congr (psd_transpose (psd_add (psd_add (h 0 0 (by omega)) (h 0 1 (by omega))) (psd_add (h 1 0 (by omega)) (h 1 1 (by omega))))) fun p hp q hq => ?_
  --> p : ℕ;  hp : p < M;  q : ℕ;  hq : q < M  ⊢ (long)
  have e (r p q) : inner ℝ (m.a r (m.c q m.Ψ)) (m.a r (m.c p m.Ψ)) = δ r q * δ r p - δ r q * m.γ p r - δ r p * m.γ r q + δ q p * m.γ r r - m.Γ p r q r := by
    simp only [m.ac, inner_sub_left, inner_sub_right, real_inner_smul_left, real_inner_smul_right, m.G, m.normal]
    --> ⊢ δ r p * (δ r q * 1) - δ r p * inner ℝ ((m.c q) ((m.a r) m.Ψ)) m.Ψ - (δ r q * inner ℝ m.Ψ ((m.c p) ((m.a r) m.Ψ)) - (δ q p * γ m r r - Γ m r p r q)) = …
    rw [real_inner_comm (m.c _ _) m.Ψ, m.adjoint, m.adjoint, Gsw m r, m.γ_comm p]; simp only [γ]; /-> ⊢ δ r p * (δ r q * 1) - δ r p * inner ℝ ((m.a r) m.Ψ) ((m.a q) m.Ψ) - (δ r q * inner ℝ ((m.a r) m.Ψ) ((m.a p) m.Ψ) - (δ q p * inner ℝ ((m.a r) m.Ψ) ((m.a r) m.Ψ) - Γ m p r q r)) = δ r q * δ r p - δ r q * inner ℝ ((m.a r) m.Ψ) ((m.a p) m.Ψ) - δ r p * inner ℝ ((m.a r) m.Ψ) ((m.a q) m.Ψ) + δ q p * inner ℝ ((m.a r) m.Ψ) ((m.a r) m.Ψ) - Γ m p r q r -/ ring
  simp only [e, m.total_c, m.total_Ψ, map_smul, inner_add_right, real_inner_smul_right, m.inner_c, m.normal, add_zero, dd]
  simp only [Ga, ga1, s2, sum_add_distrib, sum_sub_distrib, ← mul_sum, δ_comm q p]
  generalize hd : δ p q = d
  --> d : ℝ;  hd : δ p q = d  ⊢ (long)
  have k : ∑ r ∈ range M, δ r q * δ r p = d := by simp [← hd, δ, hp]
  simp only [k]
  simp [δ, hp, hq, spinCount, γ]; ring
def nq (v : Fock) : ℝ := inner ℝ v v
lemma nq_nn (v) : 0 ≤ nq v := real_inner_self_nonneg
lemma nq_neg (v) : nq (-v) = nq v := inner_neg_neg ..
lemma nq_c (p v) : nq (m.c p v) = nq v - nq (m.a p v) := by simp only [nq, m.inner_c, δ, if_true, one_mul]
lemma ac' {p q} (h : p ≠ q) (v) : m.a p (m.c q v) = -m.c q (m.a p v) := by simp [m.ac, δ, h]
lemma nq_aa (p q v) : nq (m.a p (m.a q v)) = nq (m.a q (m.a p v)) := by rw [m.aa, nq_neg]
lemma integ (n : ℕ) : ∀ (k : ℤ) (v : Fock), 0 ≤ ∑ p ∈ range n, ∑ q ∈ range n, nq (m.a q (m.a p v)) - 2 * k * ∑ p ∈ range n, nq (m.a p v) + k * (k+1) * nq v := by
  induction n with
  | zero =>
    --> ⊢ ∀ (k : ℤ) (v : Fock), 0 ≤ ∑ p ∈ range 0, ∑ q ∈ range 0, nq ((m.a q) ((m.a p) v)) - 2 * ↑k * ∑ p ∈ range 0, nq ((m.a p) v) + ↑k * (↑k + 1) * nq v
    intro k v
    --> k : ℤ;  v : Fock
    have : (0:ℤ) ≤ k * (k+1) := by rcases le_or_gt 0 k with h | h <;> nlinarith
    simpa using mul_nonneg (show (0:ℝ) ≤ k * (k+1) by exact_mod_cast this) (nq_nn v)
  | succ n ih =>
    --> ih : ∀ (k : ℤ) (v : Fock), 0 ≤ ∑ p ∈ range n, ∑ q ∈ range n, nq ((m.a q) ((m.a p) v)) - 2 * ↑k * ∑ p ∈ range n, nq ((m.a p) v) + ↑k * (↑k + 1) * nq v
    --> ⊢ ∀ (k : ℤ) (v : Fock), 0 ≤ ∑ p ∈ range (n + 1), ∑ q ∈ range (n + 1), nq ((m.a q) ((m.a p) v)) - 2 * ↑k * ∑ p ∈ range (n + 1), nq ((m.a p) v) + ↑k * (↑k + 1) * nq v
    intro k v
    --> k : ℤ;  v : Fock
    have a := ih k (m.c n v); have b := ih (k-1) (m.a n v)
    --> a : 0 ≤ ∑ p ∈ range n, ∑ q ∈ range n, nq ((m.a q) ((m.a p) ((m.c n) v))) - 2 * ↑k * ∑ p ∈ range n, nq ((m.a p) ((m.c n) v)) + ↑k * (↑k + 1) * nq ((m.c n) v)
    --> b : 0 ≤ ∑ p ∈ range n, ∑ q ∈ range n, nq ((m.a q) ((m.a p) ((m.a n) v))) - 2 * ↑(k - 1) * ∑ p ∈ range n, nq ((m.a p) ((m.a n) v)) + ↑(k - 1) * (↑(k - 1) + 1) * nq ((m.a n) v)
    have e1 : ∑ p ∈ range n, nq (m.a p (m.c n v)) = ∑ p ∈ range n, (nq (m.a p v) - nq (m.a p (m.a n v))) :=
      sum_congr rfl fun p hp => by rw [ac' m (mem_range.1 hp).ne, nq_neg, nq_c, nq_aa]
    have e2 : ∑ p ∈ range n, ∑ q ∈ range n, nq (m.a q (m.a p (m.c n v))) = ∑ p ∈ range n, ∑ q ∈ range n, (nq (m.a q (m.a p v)) - nq (m.a q (m.a p (m.a n v)))) :=
      sum_congr rfl fun p hp => sum_congr rfl fun q hq => by
        --> p : ℕ;  hp : p ∈ range n;  q : ℕ;  hq : q ∈ range n
        --> ⊢ nq ((m.a q) ((m.a p) ((m.c n) v))) = nq ((m.a q) ((m.a p) v)) - nq ((m.a q) ((m.a p) ((m.a n) v)))
        rw [ac' m (mem_range.1 hp).ne, map_neg, ac' m (mem_range.1 hq).ne, neg_neg, nq_c, nq_aa m n, m.aa n, map_neg, nq_neg]
    have := nq_nn (m.a n (m.a n v))
    --> this : 0 ≤ nq ((m.a n) ((m.a n) v))
    simp only [e1, e2, sum_sub_distrib, nq_c] at a
    --> a : 0 ≤ ∑ x ∈ range n, ∑ x_1 ∈ range n, nq ((m.a x_1) ((m.a x) v)) - ∑ x ∈ range n, ∑ x_1 ∈ range n, nq ((m.a x_1) ((m.a x) ((m.a n) v))) - 2 * ↑k * (∑ x ∈ range n, nq ((m.a x) v) - ∑ x ∈ range n, nq ((m.a x) ((m.a n) v))) + ↑k * (↑k + 1) * (nq v - nq ((m.a n) v))
    simp only [sum_range_succ, sum_add_distrib, nq_aa m n]; push_cast at b; /-> b : 0 ≤ … - 2 * (↑k - 1) * … + (↑k - 1) * (↑k - 1 + 1) * nq ((m.a n) v)  ⊢ 0 ≤ ∑ x ∈ range n, ∑ q ∈ range n, nq ((m.a q) ((m.a x) v)) + ∑ q ∈ range n, nq ((m.a q) ((m.a n) v)) + (∑ q ∈ range n, nq ((m.a q) ((m.a n) v)) + nq ((m.a n) ((m.a n) v))) - 2 * ↑k * (∑ p ∈ range n, nq ((m.a p) v) + nq ((m.a n) v)) + ↑k * (↑k + 1) * nq v -/ linarith
lemma sum2 (M) (f : ℕ → ℝ) : ∑ p ∈ range (2*M), f p = ∑ p ∈ range M, (f (2*p) + f (2*p+1)) := …  -- left out, as it's much like another proof
lemma N_nn (M) : 0 ≤ ∑ p ∈ range M, ∑ q ∈ range M, Ga m p q p q - 10 * ∑ p ∈ range M, ga1 m p p + 30 := by
  have := integ m (2*M) 5 m.Ψ
  --> this : 0 ≤ ∑ p ∈ range (2 * M), ∑ q ∈ range (2 * M), nq ((m.a q) ((m.a p) m.Ψ)) - 2 * ↑5 * ∑ p ∈ range (2 * M), nq ((m.a p) m.Ψ) + ↑5 * (↑5 + 1) * nq m.Ψ
  simp only [sum2, nq, m.normal, Ga, ga1, Γ, γ, s2, sum_add_distrib, add_zero] at *; push_cast at this; linarith
def pen := ga1 m 0 0 - (ga1 m 1 1 + ga1 m 2 2) / 2 + (Ga m 1 1 1 1 + Ga m 1 2 1 2 + Ga m 2 1 2 1 + Ga m 2 2 2 2) / 4 - 2
lemma pen_le : pen m ≤ nq (m.a 5 (m.a 4 (m.a 3 (m.a 2 (m.a 1 (m.a 0 m.Ψ)))))) := by
  have so (p q v) (_ : p < q) : m.a p (m.a q v) = -m.a q (m.a p v) := m.aa ..
  have z (p v) : nq (m.a p (m.a p v)) = 0 := by
    have : nq (m.a p (m.a p v)) = inner ℝ (-m.a p (m.a p v)) (m.a p (m.a p v)) := by rw [← m.aa]; /-> ⊢ nq ((m.a p) ((m.a p) v)) = inner ℝ ((m.a p) ((m.a p) v)) ((m.a p) ((m.a p) v)) -/ rfl
    rw [inner_neg_left] at this; unfold nq at *; /-> this : inner ℝ ((m.a p) ((m.a p) v)) ((m.a p) ((m.a p) v)) = -inner ℝ ((m.a p) ((m.a p) v)) ((m.a p) ((m.a p) v))  ⊢ inner ℝ ((m.a p) ((m.a p) v)) ((m.a p) ((m.a p) v)) = 0 -/ linarith
  have le (p v) : nq (m.a p v) ≤ nq v := by linarith [nq_c m p v, nq_nn (m.c p v)]
  have k (v) := (le 5 _).trans <| (le 4 _).trans <| (le 3 _).trans (le 2 v)
  --> k : ∀ (v : Fock), nq ((m.a 5) ((m.a 4) ((m.a 3) ((m.a 2) v)))) ≤ nq v
  have A (i j k l) := nq_nn (m.c i (m.c j (m.a k (m.a l m.Ψ))))
  --> A : ∀ (i j k l : ℕ), 0 ≤ nq ((m.c i) ((m.c j) ((m.a k) ((m.a l) m.Ψ))))
  have B (i j k l) := nq_nn (m.c i (m.c j (m.c k (m.a l m.Ψ))))
  --> B : ∀ (i j k l : ℕ), 0 ≤ nq ((m.c i) ((m.c j) ((m.c k) ((m.a l) m.Ψ))))
  have a := add_nonneg (add_nonneg (add_nonneg (A 2 3 4 5) (A 2 4 3 5)) (add_nonneg (A 2 5 3 4) (A 3 4 2 5))) (add_nonneg (A 3 5 2 4) (A 4 5 2 3))
  --> a : 0 ≤ nq ((m.c 2) ((m.c 3) ((m.a 4) ((m.a 5) m.Ψ)))) + nq ((m.c 2) ((m.c 4) ((m.a 3) ((m.a 5) m.Ψ)))) + (nq ((m.c 2) ((m.c 5) ((m.a 3) ((m.a 4) m.Ψ)))) + nq ((m.c 3) ((m.c 4) ((m.a 2) ((m.a 5) m.Ψ))))) + (nq ((m.c 3) ((m.c 5) ((m.a 2) ((m.a 4) m.Ψ)))) + nq ((m.c 4) ((m.c 5) ((m.a 2) ((m.a 3) m.Ψ)))))
  have b := add_nonneg (add_nonneg (B 2 3 4 5) (B 2 3 5 4)) (add_nonneg (B 2 4 5 3) (B 3 4 5 2))
  --> b : 0 ≤ nq ((m.c 2) ((m.c 3) ((m.c 4) ((m.a 5) m.Ψ)))) + nq ((m.c 2) ((m.c 3) ((m.c 5) ((m.a 4) m.Ψ)))) + (nq ((m.c 2) ((m.c 4) ((m.c 5) ((m.a 3) m.Ψ)))) + nq ((m.c 3) ((m.c 4) ((m.c 5) ((m.a 2) m.Ψ)))))
  have c := k (m.c 0 m.Ψ); have d := (k (m.a 0 (m.c 1 m.Ψ))).trans (le _ _)
  --> c : nq ((m.a 5) ((m.a 4) ((m.a 3) ((m.a 2) ((m.c 0) m.Ψ))))) ≤ nq ((m.c 0) m.Ψ)
  --> d : nq ((m.a 5) ((m.a 4) ((m.a 3) ((m.a 2) ((m.a 0) ((m.c 1) m.Ψ)))))) ≤ nq ((m.c 1) m.Ψ)
  have n : nq m.Ψ = 1 := m.normal
  have f (v : Fock) : inner ℝ v v = nq v := rfl
  simp only [pen, Ga, ga1, s2, Γ, γ, f, Nat.reduceMul, Nat.reduceAdd, z]
  simp (disch := decide) only [nq_c, ac', map_neg, nq_neg, so] at a b c d ⊢
  --> c : nq ((m.a 5) ((m.a 4) ((m.a 3) ((m.a 2) m.Ψ)))) - nq ((m.a 5) ((m.a 4) ((m.a 3) ((m.a 2) ((m.a 0) m.Ψ))))) ≤ nq m.Ψ - nq ((m.a 0) m.Ψ)
  --> d : nq ((m.a 5) ((m.a 4) ((m.a 3) ((m.a 2) ((m.a 0) m.Ψ))))) - nq ((m.a 5) ((m.a 4) ((m.a 3) ((m.a 2) ((m.a 1) ((m.a 0) m.Ψ)))))) ≤ nq m.Ψ - nq ((m.a 1) m.Ψ)
  --> ⊢ (long)
  linarith
open FockSpace Fock in
lemma modes {M : ℕ} {f : ℕ → Space → ℝ} (hf : ∀ p, Rapid (f p)) (h : psd M fun i j => (if i = j then 1 else 0) - ∫ x, f i x * f j x) :
    ∃ ℓ : (Config 6 → ℝ) → ℝ, (∀ (a b : ℝ) φ ψ, Rapid φ → Rapid ψ → ℓ (fun x => a * φ x + b * ψ x) = a * ℓ φ + b * ℓ ψ) ∧
    ∀ ψ, Pauli 3 ψ → Rapid ψ → ∫ x, ψ x ^ 2 = 1 → ∃ m : MM, pen m ≤ ℓ ψ ^ 2 ∧ ℓ ψ ^ 2 ≤ 1 ∧
      (∀ p < M, ∀ q < M, ga1 m p q = ∑ s ∈ range 2, spinRdm₁ 3 ψ s (f p) (f q)) ∧
      ∀ p < M, ∀ q < M, ∀ r < M, ∀ s < M, Ga m p q r s = ∑ a ∈ range 2, ∑ b ∈ range 2, spinRdm₂ 3 ψ a b (f p) (f q) (f r) (f s) := by
  obtain ⟨F, hF, orthonormal, pure, agrees⟩ := exists_dilation (n := 2*M) (σ := (· % 2)) (f := fun p => f (p/2)) (fun _ _ => hf _)
    (psd_congr (psd_of_blocks (m := 2) (size := fun _ => M) (fun _ _ => h) (· % 2) (· / 2) (by intros; omega)) (by intros; unfold δ; /-> a✝¹ : i✝ < 2 * M;  a✝ : j✝ < 2 * M  ⊢ (if i✝ % 2 = j✝ % 2 then (if i✝ / 2 = j✝ / 2 then 1 else 0) - ∫ (x : Space), f (i✝ / 2) x * f (j✝ / 2) x else 0) = (if i✝ = j✝ then 1 else 0) - (if i✝ % 2 = j✝ % 2 then 1 else 0) * ∫ (y : Space), f (i✝ / 2) y * f (j✝ / 2) y -/ split_ifs <;> first | omega | simp))
  --> F : ℕ → Label × Space → ℝ;  hF : ∀ (p : ℕ), Tame (F p)
  --> orthonormal : ∀ (p q : ℕ), ∫ (z : Label × Space), F p z * F q z = δ p q
  --> pure : ∀ (p : ℕ) (z : Label × Space), z.1.spin ≠ p % 2 → F p z = 0
  --> agrees : ∀ p < 2 * M, ∀ (z : Label × Space), z.1.copy = 0 → F p z = tag { spin := p % 2, copy := 0 } (f (p / 2)) z
  let A : Module.End ℝ Fock := remove (F 5) * remove (F 4) * remove (F 3) * remove (F 2) * remove (F 1) * remove (F 0)
  refine ⟨fun ψ => (A (embed 3 ψ)).part 0 default, fun a b φ ψ hφ hψ => ?_, fun ψ hP hψ normal => ?_⟩
  --> a b : ℝ;  φ ψ : Config 6 → ℝ;  hφ : Rapid φ;  hψ : Rapid ψ
  --> ⊢ ((fun ψ => Vec.part (A (embed 3 ψ)) 0 default) fun x => a * φ x + b * ψ x) = a * (fun ψ => Vec.part (A (embed 3 ψ)) 0 default) φ + b * (fun ψ => Vec.part (A (embed 3 ψ)) 0 default) ψ
  · have : place 3 (fun x => a * φ x + b * ψ x) = a • place 3 φ + b • place 3 ψ := by
      ext n z
      --> n : ℕ;  z : Fin n → Label × Space
      --> ⊢ (place 3 fun x => a * φ x + b * ψ x).part n z = (a • place 3 φ + b • place 3 ψ).part n z
      rw [part_add, part_smul, part_smul, part_place (tame hψ), part_place (tame hφ), part_place (((tame hφ).const_mul a).add ((tame hψ).const_mul b))]
      --> ⊢ Pi.single 6 (alt (withSpin 3 fun x => a * φ x + b * ψ x)) n z = a * Pi.single 6 (alt (withSpin 3 φ)) n z + b * Pi.single 6 (alt (withSpin 3 ψ)) n z
      rcases ne_or_eq n 6 with h | rfl
      --> h : n ≠ 6
      · simp [h]
      --> z : Fin 6 → Label × Space
      --> ⊢ Pi.single 6 … 6 z = a * Pi.single 6 (alt (withSpin 3 φ)) 6 z + b * Pi.single 6 (alt (withSpin 3 ψ)) 6 z
      · simp only [Pi.single_eq_same, alt, withSpin, tag, mul_sum, ← sum_add_distrib]; /-> ⊢ ∑ σ, parity σ * ((if Prod.fst ∘ z ∘ ⇑σ = labels 3 then 1 else 0) * (a * φ (Prod.snd ∘ z ∘ ⇑σ) + b * ψ (Prod.snd ∘ z ∘ ⇑σ))) = ∑ x, (a * (parity x * ((if Prod.fst ∘ z ∘ ⇑x = labels 3 then 1 else 0) * φ (Prod.snd ∘ z ∘ ⇑x))) + b * (parity x * ((if Prod.fst ∘ z ∘ ⇑x = labels 3 then 1 else 0) * ψ (Prod.snd ∘ z ∘ ⇑x)))) -/ exact sum_congr rfl fun _ _ => by ring
    simp only [Fock.embed, this, map_smul, map_add, part_add, part_smul]; /-> ⊢ (√(symmetries 6 3))⁻¹ * (a * Vec.part (A (place 3 φ)) 0 default + b * Vec.part (A (place 3 ψ)) 0 default) = a * ((√(symmetries 6 3))⁻¹ * Vec.part (A (place 3 φ)) 0 default) + b * ((√(symmetries 6 3))⁻¹ * Vec.part (A (place 3 ψ)) 0 default) -/ ring
  --> ψ : (Fin 6 → Space) → ℝ;  hP : Pauli 3 ψ;  hψ : Rapid ψ;  normal : ∫ (x : Fin 6 → Space), ψ x ^ 2 = 1
  --> ⊢ ∃ m, pen m ≤ (fun ψ => Vec.part (A (embed 3 ψ)) 0 default) ψ ^ 2 ∧ (fun ψ => Vec.part (A (embed 3 ψ)) 0 default) ψ ^ 2 ≤ 1 ∧ …
  have bounded (s) := (Bounded.const (X := Space) 1).onSpin s
  --> bounded : ∀ (s : ℕ), Bounded (onSpin s fun x => 1)
  have project (s p) : (fun z => onSpin s (fun _ => 1) z * F p z) = if p % 2 = s then F p else 0 := by
    ext z
    --> z : Label × Space  ⊢ onSpin s (fun x => 1) z * F p z = (if p % 2 = s then F p else 0) z
    have := pure p z
    --> this : z.1.spin ≠ p % 2 → F p z = 0
    by_cases hz : z.1.spin = p % 2 <;> by_cases hs : p % 2 = s <;> simp only [onSpin, hs, if_true, if_false, Pi.zero_apply] <;> grind
  --> project : ∀ (s p : ℕ), (fun z => onSpin s (fun x => 1) z * F p z) = if p % 2 = s then F p else 0
  have once (p) (hp : p < M) (a) (ha : a ∈ range 2) : remove (F (2*p+a)) (embed 3 ψ) = destroy a (f p) (embed 3 ψ) := by
    rw [mem_range] at ha
    --> ha : a < 2
    have := agrees (2*p+a) (by omega)
    --> this : ∀ (z : Label × Space), z.1.copy = 0 → F (2 * p + a) z = tag { spin := (2 * p + a) % 2, copy := 0 } (f ((2 * p + a) / 2)) z
    simp only [show (2*p+a)%2 = a by omega, show (2*p+a)/2 = p by omega] at this
    --> this : ∀ (z : Label × Space), z.1.copy = 0 → F (2 * p + a) z = tag { spin := a, copy := 0 } (f p) z
    exact remove_embed hψ (hF _) (tame_orbital _ (hf p)) this
  have twice (p q a b) (hp : p < M) (hq : q < M) (ha : a ∈ range 2) (hb : b ∈ range 2) :
      remove (F (2*q+b)) (remove (F (2*p+a)) (embed 3 ψ)) = destroy b (f q) (destroy a (f p) (embed 3 ψ)) := by
    rw [once p hp a ha, destroy_destroy, ← once q hq b hb]
    --> ⊢ (remove (F (2 * q + b))) ((destroy a (f p)) (embed 3 ψ)) = -(destroy a (f p)) ((remove (F (2 * q + b))) (embed 3 ψ))
    exact remove_remove ..
  let m : MM := {
    Ψ := embed 3 ψ, a p := remove (F p), c p := FockSpace.add (F p), total s := number s fun _ => 1
    normal := by simpa only [inner_embed hP hψ hψ, sq] using normal
    adjoint _ _ _ := inner_add ..
    aa _ _ _ := remove_remove ..
    cc _ _ _ := add_add ..
    ac p q u := by rw [remove_add u (hF q) (hF p), orthonormal]
    total_symm s u w := inner_total u w (bounded s)
    total_Ψ s := by
      --> s : ℕ  ⊢ (number s fun x => 1) (embed 3 ψ) = ↑(spinCount 6 3 s) • embed 3 ψ
      simp [number_embed s hψ measurable_const fun _ => le_refl |(1 : ℝ)|, card_spin (show 3 ≤ 6 by omega), embed_smul hψ]
    total_a s p u := by
      --> s p : ℕ;  u : Fock
      --> ⊢ (number s fun x => 1) ((remove (F p)) u) = (remove (F p)) ((number s fun x => 1) u) - δ (p % 2) s • (remove (F p)) u
      rw [number, total_remove u (bounded s) (hF p), project, δ]
      --> ⊢ (remove (F p)) ((FockSpace.total (onSpin s fun x => 1)) u) - (remove (if p % 2 = s then F p else 0)) u = (remove (F p)) ((FockSpace.total (onSpin s fun x => 1)) u) - (if p % 2 = s then 1 else 0) • (remove (F p)) u
      split <;> simp [remove_zero]
    total_c s p u := by
      --> s p : ℕ;  u : Fock
      --> ⊢ (number s fun x => 1) ((add (F p)) u) = (add (F p)) ((number s fun x => 1) u) + δ (p % 2) s • (add (F p)) u
      rw [number, total_add u (bounded s) (hF p), project, δ]
      --> ⊢ (add (F p)) ((FockSpace.total (onSpin s fun x => 1)) u) + (add (if p % 2 = s then F p else 0)) u = (add (F p)) ((FockSpace.total (onSpin s fun x => 1)) u) + (if p % 2 = s then 1 else 0) • (add (F p)) u
      split <;> simp [add_zero']
    le_total s I u hI := sum_remove_le u (fun p _ => hF p) (bounded s) fun w hw => by
      --> s : ℕ;  I : Finset ℕ;  u : Fock;  hI : ∀ p ∈ I, p % 2 = s;  w : Label × Space → ℝ;  hw : Tame w
      --> ⊢ ∑ i ∈ I, (∫ (y : Label × Space), F i y * w y) ^ 2 ≤ ∫ (y : Label × Space), onSpin s (fun x => 1) y * w y * w y
      refine le_of_eq_of_le (sum_congr rfl fun p hp => ?_) ((bessel I (fun p _ => (hF p).memLp)
        (fun p _ q _ => orthonormal p q) ((bounded s).mul_tame hw).memLp).trans_eq ?_)
      --> p : ℕ;  hp : p ∈ I
      --> ⊢ (∫ (y : Label × Space), F p y * w y) ^ 2 = (∫ (x : Label × Space), F p x * (onSpin s (fun x => 1) x * w x)) ^ 2
      · congr 2; ext z
        --> z : Label × Space  ⊢ F p z * w z = F p z * (onSpin s (fun x => 1) z * w z)
        rw [← mul_assoc, mul_comm _ (onSpin ..), congrFun (project s p) z, if_pos (hI p hp)]
      --> ⊢ ∫ (x : Label × Space), (onSpin s (fun x => 1) x * w x) ^ 2 = …
      · simp +contextual [onSpin, sq] }
  have e : nq (m.a 5 (m.a 4 (m.a 3 (m.a 2 (m.a 1 (m.a 0 m.Ψ)))))) = (A (embed 3 ψ)).part 0 default ^ 2 := by
    change inner ℝ (A (embed 3 ψ)) (A (embed 3 ψ)) = _
    --> ⊢ inner ℝ (A (embed 3 ψ)) (A (embed 3 ψ)) = Vec.part (A (embed 3 ψ)) 0 default ^ 2
    rw [inner_eq, tsum_eq_single 0]
    --> ⊢ pairing (A (embed 3 ψ)) (A (embed 3 ψ)) 0 = Vec.part (A (embed 3 ψ)) 0 default ^ 2
    · simp [pairing, sq, integral_unique, Measure.real, volume_pi]
    --> ⊢ ∀ (b' : ℕ), b' ≠ 0 → pairing (A (embed 3 ψ)) (A (embed 3 ψ)) b' = 0
    · intro n hn
      --> n : ℕ;  hn : n ≠ 0  ⊢ pairing (A (embed 3 ψ)) (A (embed 3 ψ)) n = 0
      have r (p n) (v : Fock) (h : v.part (n+1) = 0) : (remove (F p) v).part n = 0 := by
        funext z; /-> z : Fin n → Label × Space  ⊢ ((remove (F p)) v).part n z = 0 z -/ simp [part_remove _ (hF p), lower, h]
      have : (A (embed 3 ψ)).part n = 0 := r _ _ _ <| r _ _ _ <| r _ _ _ <| r _ _ _ <| r _ _ _ <| r _ _ _ <| by
        --> ⊢ Vec.part (embed 3 ψ) (n + 1 + 1 + 1 + 1 + 1 + 1) = 0
        funext z; rw [Fock.embed, part_smul, part_place (tame hψ), Pi.single_eq_of_ne (by omega)]; /-> z : Fin (n + 1 + 1 + 1 + 1 + 1 + 1) → Label × Space  ⊢ (√(symmetries 6 3))⁻¹ * 0 z = 0 z -/ simp
      simp [pairing, this]
  have le (p v) (h : nq v ≤ 1) : nq (m.a p v) ≤ 1 := by linarith [nq_c m p v, nq_nn (m.c p v)]
  refine ⟨m, (pen_le m).trans_eq e, e.ge.trans (le _ _ <| le _ _ <| le _ _ <| le _ _ <| le _ _ <| le _ _ m.normal.le),
    fun p hp q hq => sum_congr rfl fun a ha => ?_, fun p hp q hq r hr s hs => sum_congr rfl fun a ha => sum_congr rfl fun b hb => ?_⟩
  --> p : ℕ;  hp : p < M;  q : ℕ;  hq : q < M;  a : ℕ;  ha : a ∈ range 2
  --> ⊢ γ m (2 * p + a) (2 * q + a) = spinRdm₁ 3 ψ a (f p) (f q)
  · rw [← inner_destroy₁ _ hP hψ (hf p) (hf q), ← once p hp a ha, ← once q hq a ha]; /-> ⊢ γ m (2 * p + a) (2 * q + a) = inner ℝ ((remove (F (2 * p + a))) (embed 3 ψ)) ((remove (F (2 * q + a))) (embed 3 ψ)) -/ rfl
  --> p : ℕ;  hp : p < M;  q : ℕ;  hq : q < M;  r : ℕ;  hr : r < M;  s : ℕ;  hs : s < M;  a : ℕ
  --> ha : a ∈ range 2;  b : ℕ;  hb : b ∈ range 2
  --> ⊢ Γ m (2 * p + a) (2 * q + b) (2 * r + a) (2 * s + b) = spinRdm₂ 3 ψ a b (f p) (f q) (f r) (f s)
  · rw [← inner_destroy₂ _ _ hP hψ (hf p) (hf q) (hf r) (hf s), ← twice p q a b hp hq ha hb, ← twice r s a b hr hs ha hb]; /-> ⊢ … = inner ℝ ((remove (F (2 * q + b))) ((remove (F (2 * p + a))) (embed 3 ψ))) ((remove (F (2 * s + b))) ((remove (F (2 * r + a))) (embed 3 ψ))) -/ rfl
end B
end
end

-- Module Sos
def Sos.Facts : Prop :=
  (((2 : ℕ) < Numerics.«NM») ∧ (∀ «z» : ℕ, «z» < (3 : ℕ) → (((0 : ℝ) ≤ (Numerics.«zN» «z»)) ∧ ((0 : ℝ) ≤ (Numerics.«lam» «z»))))) ∧
  (∀ «p» : ℕ, «p» < Numerics.«NM» → (∀ «q» : ℕ, «q» < Numerics.«NM» → ((∑ «b» ∈ Finset.range (8 : ℕ), (∑ «t» ∈ Finset.range (Numerics.«bn» … (the rest restates the numerics in Lean)
section
open Finset Numerics QM SpinOrbitals
set_option maxHeartbeats 300000
noncomputable section
namespace B
lemma pk_gram {X : Type} (n) (L : X → ℕ → ℝ) : PosKernel fun x y => ∑ a ∈ range n, L x a * L y a :=
  PosKernel.sum fun a _ => posKernel_rank_one (L · a)
lemma ZZ_pk (z k) : PosKernel fun x y : ℕ × ℕ => ZZ z k x.1 x.2 y.1 y.2 := by
  refine pk_congr (PosKernel.sum (s := range 8) fun b _ => pk_gram (zr z k b) fun (x : ℕ × ℕ) a =>
    if bk x.1 x.2 = b then if zpos k x.1 x.2 < dim 17 ∧ zpos k x.1 x.2 < zbn k b then zv z k b (zpos k x.1 x.2) a else 0 else 0) fun (p,q) (r,s) => ?_
  --> x✝¹ x✝ : ℕ × ℕ;  p q r s : ℕ  ⊢ (long)
  rw [sum_eq_single_of_mem (bk p q) (mem_range.2 (xr_lt ..)) (fun b _ h => by simp [h.symm])]
  simp only [ZZ, Zt, if_true]; split_ifs <;> first | rfl | omega | simp
def S2 (f : ℕ → ℕ → ℝ) := ∑ p ∈ range NM, ∑ q ∈ range NM, f p q
def S4 (f : ℕ → ℕ → ℕ → ℕ → ℝ) := S2 fun p q => S2 (f p q)
lemma S2c {f g} (h : ∀ p < NM, ∀ q < NM, f p q = g p q) : S2 f = S2 g := sum_congr rfl fun p hp => sum_congr rfl fun q hq => h p (mem_range.1 hp) q (mem_range.1 hq)
lemma s12 (f) : S4 f = S4 fun p q r s => f q p r s := by unfold S4 S2; /-> ⊢ ∑ p ∈ range NM, ∑ q ∈ range NM, (fun p q => ∑ p_1 ∈ range NM, ∑ q_1 ∈ range NM, f p q p_1 q_1) p q = ∑ p ∈ range NM, ∑ q ∈ range NM, (fun p q => ∑ p_1 ∈ range NM, ∑ q_1 ∈ range NM, (fun p q r s => f q p r s) p q p_1 q_1) p q -/ exact sum_comm
lemma s23 (f) : S4 f = S4 fun p q r s => f p r q s := by unfold S4 S2; /-> ⊢ ∑ p ∈ range NM, ∑ q ∈ range NM, (fun p q => ∑ p_1 ∈ range NM, ∑ q_1 ∈ range NM, f p q p_1 q_1) p q = ∑ p ∈ range NM, ∑ q ∈ range NM, (fun p q => ∑ p_1 ∈ range NM, ∑ q_1 ∈ range NM, (fun p q r s => f p r q s) p q p_1 q_1) p q -/ exact sum_congr rfl fun _ _ => sum_comm
lemma s34 (f) : S4 f = S4 fun p q r s => f p q s r := S2c fun _ _ _ _ => sum_comm
lemma S2a (f g : ℕ → ℕ → ℝ) : S2 (fun p q => f p q + g p q) = S2 f + S2 g := by simp only [S2, sum_add_distrib]
lemma S2s (f g : ℕ → ℕ → ℝ) : S2 (fun p q => f p q - g p q) = S2 f - S2 g := by simp only [S2, sum_sub_distrib]
lemma S2m (c : ℝ) (f : ℕ → ℕ → ℝ) : S2 (fun p q => c * f p q) = c * S2 f := by simp only [S2, mul_sum]
lemma S4a (f g : ℕ → ℕ → ℕ → ℕ → ℝ) : S4 (fun p q r s => f p q r s + g p q r s) = S4 f + S4 g := by simp only [S4, S2a]
lemma S4s (f g : ℕ → ℕ → ℕ → ℕ → ℝ) : S4 (fun p q r s => f p q r s - g p q r s) = S4 f - S4 g := by simp only [S4, S2s]
lemma S4m (c : ℝ) (f : ℕ → ℕ → ℕ → ℕ → ℝ) : S4 (fun p q r s => c * f p q r s) = c * S4 f := by simp only [S4, S2m]
lemma S2d (f : ℕ → ℕ → ℝ) : S2 (fun p q => if p = q then f p q else 0) = ∑ p ∈ range NM, f p p := sum_congr rfl fun p hp => sum_ite_eq_of_mem _ _ _ hp
lemma Z_tr (z k) {K : ℕ × ℕ → ℕ × ℕ → ℝ} (h : PosKernel K) : 0 ≤ S4 fun p q r s => ZZ z k p q r s * K (p,q) (r,s) := by
  simpa only [sum_product, S4, S2] using pk_tr (ZZ_pk z k) h (range NM ×ˢ range NM)
lemma pk_psd {X : Type} {K : X → X → ℝ} (h : PosKernel K) (n) (e : ℕ → X) : psd n fun i j => K (e i) (e j) := fun x => h.sum_nonneg _ x e
section
variable (Z : ℕ → ℕ → ℕ → ℕ → ℝ) (g : ℕ → ℕ → ℝ)
lemma d34 : S4 (fun p q r s => Z p q r s * (δ r s * g p q)) = S2 fun p q => (∑ r ∈ range NM, Z p q r r) * g p q :=
  S2c fun p _ q _ => by simp only [δ, ite_mul, mul_ite, one_mul, zero_mul, mul_zero, S2d, sum_mul]
lemma d13 : S4 (fun p q r s => Z p q r s * (δ p r * g q s)) = S2 fun p q => (∑ r ∈ range NM, Z r p r q) * g p q := by rw [s12, s34, s23, d34]
lemma d24 : S4 (fun p q r s => Z p q r s * (δ q s * g p r)) = S2 fun p q => (∑ r ∈ range NM, Z p r q r) * g p q := by rw [s23, d34]
lemma d14 : S4 (fun p q r s => Z p q r s * (δ p s * g q r)) = S2 fun p q => (∑ r ∈ range NM, Z r p q r) * g p q := by rw [s34, d13]
lemma d23 : S4 (fun p q r s => Z p q r s * (δ q r * g p s)) = S2 fun p q => (∑ r ∈ range NM, Z p r r q) * g p q := by rw [s34, d24]
end
lemma S2δ (f : ℕ → ℕ → ℝ) : S2 (fun p q => f p q * δ p q) = ∑ p ∈ range NM, f p p := by simp only [δ, mul_ite, mul_one, mul_zero, S2d]
lemma sos1 (T : Two.Facts) (H : Sos.Facts) {z} (hz : z < 3) (m : MM) :
    S4 (fun p q r s => WW z p q r s * Ga m p q r s) - w0 z ≤ S2 (fun p q => hd z p q * ga1 m p q) + lam z * pen m := by
  have G := Z_tr z 0 (G_pk m (cg z)); have Tt := Z_tr z 1 (T_pk m); have Q := Z_tr z 2 (Q_pk m)
  --> G : 0 ≤ S4 fun p q r s => ZZ z 0 p q r s * (δ (p, q).1 (r, s).1 * ga1 m (p, q).2 (r, s).2 + Ga m (p, q).2 (r, s).1 (p, q).1 (r, s).2 - cg z (r, s).1 (r, s).2 * ga1 m (p, q).1 (p, q).2 - cg z (p, q).1 (p, q).2 * ga1 m (r, s).1 (r, s).2 + cg z (p, q).1 (p, q).2 * cg z (r, s).1 (r, s).2)
  --> Tt : 0 ≤ S4 fun p q r s => ZZ z 1 p q r s * (3 * (δ (p, q).1 (r, s).1 * ga1 m (p, q).2 (r, s).2) - 2 * Ga m (p, q).2 (r, s).1 (r, s).2 (p, q).1 - Ga m (p, q).2 (r, s).1 (p, q).1 (r, s).2)
  --> Q : 0 ≤ S4 fun p q r s => ZZ z 2 p q r s * (δ (p, q).1 (r, s).1 * δ (p, q).2 (r, s).2 * 4 - δ (p, q).1 (r, s).2 * δ (p, q).2 (r, s).1 * 2 - δ (p, q).1 (r, s).1 * ga1 m (p, q).2 (r, s).2 * 2 - δ (p, q).2 (r, s).2 * ga1 m (p, q).1 (r, s).1 * 2 + δ (p, q).1 (r, s).2 * ga1 m (p, q).2 (r, s).1 + δ (p, q).2 (r, s).1 * ga1 m (p, q).1 (r, s).2 + Ga m (p, q).1 (p, q).2 (r, s).1 (r, s).2)
  simp only [mul_add, mul_sub, mul_comm _ (4:ℝ), mul_comm _ (2:ℝ), mul_left_comm _ (2:ℝ), mul_left_comm _ (3:ℝ), mul_left_comm _ (4:ℝ), S4a, S4s, S4m] at G Tt Q
  --> G : 0 ≤ ((((S4 fun p q r s => ZZ z 0 p q r s * (δ p r * ga1 m q s)) + S4 fun p q r s => ZZ z 0 p q r s * Ga m q r p s) - S4 fun p q r s => ZZ z 0 p q r s * (cg z r s * ga1 m p q)) - S4 fun p q r s => ZZ z 0 p q r s * (cg z p q * ga1 m r s)) + S4 fun p q r s => ZZ z 0 p q r s * (cg z p q * cg z r s)
  --> Tt : 0 ≤ ((3 * S4 fun p q r s => ZZ z 1 p q r s * (δ p r * ga1 m q s)) - 2 * S4 fun p q r s => ZZ z 1 p q r s * Ga m q r s p) - S4 fun p q r s => ZZ z 1 p q r s * Ga m q r p s
  --> Q : 0 ≤ ((((((4 * S4 fun p q r s => ZZ z 2 p q r s * (δ p r * δ q s)) - 2 * S4 fun p q r s => ZZ z 2 p q r s * (δ p s * δ q r)) - 2 * S4 fun p q r s => ZZ z 2 p q r s * (δ p r * ga1 m q s)) - 2 * S4 fun p q r s => ZZ z 2 p q r s * (δ q s * ga1 m p r)) + S4 fun p q r s => ZZ z 2 p q r s * (δ p s * ga1 m q r)) + S4 fun p q r s => ZZ z 2 p q r s * (δ q r * ga1 m p s)) + S4 fun p q r s => ZZ z 2 p q r s * Ga m p q r s
  rw [d13] at G Tt; rw [d13, d13, d14, d14, d24, d23, S2δ, S2δ, sum_comm, sum_comm (f := fun p r => ZZ z 2 r p p r)] at Q
  --> G : 0 ≤ ((((S2 fun p q => (∑ r ∈ range NM, ZZ z 0 r p r q) * ga1 m p q) + …) - …) - …) + …
  --> Tt : 0 ≤ ((3 * S2 fun p q => (∑ r ∈ range NM, ZZ z 1 r p r q) * ga1 m p q) - …) - …
  --> Q : 0 ≤ ((((4 * ∑ y ∈ range NM, ∑ x ∈ range NM, ZZ z 2 y x y x - 2 * ∑ y ∈ range NM, ∑ x ∈ range NM, ZZ z 2 y x x y - 2 * S2 fun p q => (∑ r ∈ range NM, ZZ z 2 r p r q) * ga1 m p q) - 2 * S2 fun p q => (∑ r ∈ range NM, ZZ z 2 p r q r) * ga1 m p q) + S2 fun p q => (∑ r ∈ range NM, ZZ z 2 r p q r) * ga1 m p q) + S2 fun p q => (∑ r ∈ range NM, ZZ z 2 p r r q) * ga1 m p q) + …
  have a (k) : S4 (fun p q r s => ZZ z k p q r s * Ga m q r p s) = S4 fun p q r s => ZZ z k r p q s * Ga m p q r s := by rw [s12, s23]
  have b : S4 (fun p q r s => ZZ z 1 p q r s * Ga m q r s p) = S4 fun p q r s => ZZ z 1 s p q r * Ga m p q r s := by rw [s12, s23, s34]
  have c (g : ℕ → ℕ → ℝ) : S4 (fun p q r s => ZZ z 0 p q r s * (cg z r s * g p q)) = S2 fun p q => zc z p q * g p q := by
    simp only [S4, S2, zc, sum_mul, mul_assoc]
  have d (g : ℕ → ℕ → ℝ) : S4 (fun p q r s => ZZ z 0 p q r s * (cg z p q * g r s)) = S2 fun p q => zc z p q * g p q := by
    rw [← c, s23, s12, s34, s23]; congr 1; funext p q r s; congr 1; /-> p q r s : ℕ  ⊢ ZZ z 0 r s p q = ZZ z 0 p q r s -/ exact (ZZ_pk z 0).symm (r,s) (p,q)
  rw [a, c, d, d] at G; rw [a, b] at Tt
  --> G : 0 ≤ (((… + S4 fun p q r s => ZZ z 0 r p q s * Ga m p q r s) - S2 fun p q => zc z p q * ga1 m p q) - S2 fun p q => zc z p q * ga1 m p q) + S2 fun p q => zc z p q * cg z p q
  --> Tt : 0 ≤ (… - 2 * S4 fun p q r s => ZZ z 1 s p q r * Ga m p q r s) - S4 fun p q r s => ZZ z 1 r p q s * Ga m p q r s
  have y (k) : PosKernel (Y1 z k) := pk_gram NM (yl z k)
  have Y (k) {K} (h : psd NM K) : 0 ≤ S2 fun p q => K p q * if ocl p = ocl q then Y1 z k p q else 0 :=
    psd_trace h (psd_of_blocks (m := 8) (size := fun _ => NM) (fun _ _ => pk_psd (y k) NM id) ocl id fun i hi => ⟨(T.2.1 i hi).2, hi⟩)
      fun i _ j _ => if_congr eq_comm ((y k).symm ..) rfl
  have CD : 0 ≤ S2 fun p q => 5 * (Yc z p q * ga1 m p q) - Yc z p q * ∑ r ∈ range NM, Ga m p r q r + (12 - 2 * ∑ r ∈ range NM, ga1 m r r) * (Y1 z 1 p q * δ p q) := by
    refine (add_nonneg (Y 0 (C_psd m NM)) (Y 1 (D_psd m NM))).trans_eq ?_
    --> ⊢ ((S2 fun p q => (5 * ga1 m p q - ∑ r ∈ range NM, Ga m p r q r) * if ocl p = ocl q then Y1 z 0 p q else 0) + S2 fun p q => (δ p q * … - (5 * ga1 m p q - ∑ r ∈ range NM, Ga m p r q r)) * if ocl p = ocl q then Y1 z 1 p q else 0) = S2 fun p q => 5 * (Yc z p q * ga1 m p q) - Yc z p q * ∑ r ∈ range NM, Ga m p r q r + (12 - 2 * ∑ r ∈ range NM, ga1 m r r) * (Y1 z 1 p q * δ p q)
    rw [← S2a]; refine S2c fun p _ q _ => ?_
    --> p : ℕ;  x✝¹ : p < NM;  q : ℕ;  x✝ : q < NM
    --> ⊢ (((5 * ga1 m p q - ∑ r ∈ range NM, Ga m p r q r) * if ocl p = ocl q then Y1 z 0 p q else 0) + (δ p q * (12 - 2 * ∑ r ∈ range NM, ga1 m r r) - (5 * ga1 m p q - ∑ r ∈ range NM, Ga m p r q r)) * if ocl p = ocl q then Y1 z 1 p q else 0) = 5 * (Yc z p q * ga1 m p q) - Yc z p q * ∑ r ∈ range NM, Ga m p r q r + (12 - 2 * ∑ r ∈ range NM, ga1 m r r) * (Y1 z 1 p q * δ p q)
    unfold Yc δ; /-> ⊢ (… + ((if p = q then 1 else 0) * … - …) * …) = 5 * ((if ocl p = ocl q then Y1 z 0 p q - Y1 z 1 p q else 0) * ga1 m p q) - (if ocl p = ocl q then Y1 z 0 p q - Y1 z 1 p q else 0) * ∑ r ∈ range NM, Ga m p r q r + … * (Y1 z 1 p q * if p = q then 1 else 0) -/ split_ifs with h h' <;> first | ring1 | simp_all only [not_true]
  rw [S2a, S2s, S2m, S2m, S2δ] at CD
  --> CD : 0 ≤ ((5 * S2 fun p q => Yc z p q * ga1 m p q) - S2 fun p q => …) + … * ∑ p ∈ range NM, Y1 z 1 p p
  have N := mul_nonneg (H.1.2 z hz).1 (N_nn m NM)
  --> N : 0 ≤ zN z * (∑ p ∈ range NM, ∑ q ∈ range NM, Ga m p q p q - 10 * ∑ p ∈ range NM, ga1 m p p + 30)
  have hh : 0 ≤ S2 _ := pk_tr (y 2) (h_pk m) (range NM)
  --> hh : 0 ≤ S2 fun p q => Y1 z 2 p q * (2 * δ p q - ga1 m p q)
  simp only [mul_sub, mul_left_comm _ (2:ℝ), S2s, S2m, S2δ] at hh
  --> hh : 0 ≤ 2 * ∑ p ∈ range NM, Y1 z 2 p p - S2 fun p q => Y1 z 2 p q * ga1 m p q
  have gg : 0 ≤ S2 fun p q => (hd z p q - w1 z p q) * ga1 m p q := psd_trace (H.2.2.1 z hz) (pk_psd (ga_pk m) NM id) fun _ _ _ _ => (ga_pk m).symm ..
  have n2 := H.1.1; have n1 : 1 < NM := by omega
  --> n2 : 2 < NM
  have n0 : 0 < NM := by omega
  have v (f : ℕ → ℝ) : ∑ p ∈ range NM, Numerics.val p * f p = f 1 + f 2 := by simp [Numerics.val, add_mul, sum_add_distrib, n1, n2]
  simp only [w1, sum_add_distrib, sum_sub_distrib, ← mul_sum, add_mul, sub_mul, mul_assoc, ite_mul, zero_mul, S2a, S2s, S2m, S2d, v, sum_ite_eq', mem_range, n0, if_true, Nat.cast_one, one_mul] at gg
  have e : S4 (fun p q r s => (if q = s then Yc z p r + (if p = r then lam z / 4 * (Numerics.val p * Numerics.val q) - zN z else 0) else 0) * Ga m p q r s) =
      S2 (fun p q => Yc z p q * ∑ r ∈ range NM, Ga m p r q r) + (lam z / 4 * (Ga m 1 1 1 1 + Ga m 1 2 1 2 + Ga m 2 1 2 1 + Ga m 2 2 2 2) - zN z * ∑ p ∈ range NM, ∑ q ∈ range NM, Ga m p q p q) := by
    rw [s23]; simp only [S4, ite_mul, zero_mul, S2d, add_mul, sum_add_distrib, sum_ite_irrel, sum_const_zero, S2a, sub_mul, sum_sub_distrib, mul_assoc, ← mul_sum, v]; /-> ⊢ (S2 fun p q => Yc z p q * ∑ i ∈ range NM, Ga m p i q i) + (lam z / 4 * (Ga m 1 1 1 1 + Ga m 1 2 1 2 + (Ga m 2 1 2 1 + Ga m 2 2 2 2)) - zN z * ∑ i ∈ range NM, ∑ i_1 ∈ range NM, Ga m i i_1 i i_1) = … -/ ring
  simp only [WW, add_mul, sub_mul, mul_assoc (2:ℝ), S4a, S4s, S4m, e, w0, pen, sum_add_distrib, sum_sub_distrib, ← mul_sum]
  simp only [S2, trD] at *
  --> G : 0 ≤ (∑ x ∈ range NM, ∑ x_1 ∈ range NM, (∑ r ∈ range NM, ZZ z 0 r x r x_1) * ga1 m x x_1 + …) - ∑ x ∈ range NM, ∑ x_1 ∈ range NM, zc z x x_1 * ga1 m x x_1 - ∑ x ∈ range NM, ∑ x_1 ∈ range NM, zc z x x_1 * ga1 m x x_1 + ∑ x ∈ range NM, ∑ x_1 ∈ range NM, zc z x x_1 * cg z x x_1
  --> Tt : 0 ≤ (3 * ∑ x ∈ range NM, ∑ x_1 ∈ range NM, (∑ r ∈ range NM, ZZ z 1 r x r x_1) * ga1 m x x_1 - …) - …
  --> Q : 0 ≤ … - 2 * ∑ x ∈ range NM, ∑ x_1 ∈ range NM, (∑ r ∈ range NM, ZZ z 2 r x r x_1) * ga1 m x x_1 - 2 * ∑ x ∈ range NM, ∑ x_1 ∈ range NM, (∑ r ∈ range NM, ZZ z 2 x r x_1 r) * ga1 m x x_1 + ∑ x ∈ range NM, ∑ x_1 ∈ range NM, (∑ r ∈ range NM, ZZ z 2 r x x_1 r) * ga1 m x x_1 + ∑ x ∈ range NM, ∑ x_1 ∈ range NM, (∑ r ∈ range NM, ZZ z 2 x r r x_1) * ga1 m x x_1 + …
  --> c : ∀ (g : ℕ → ℕ → ℝ), … = ∑ x ∈ range NM, ∑ x_1 ∈ range NM, zc z x x_1 * g x x_1
  --> d : ∀ (g : ℕ → ℕ → ℝ), … = ∑ x ∈ range NM, ∑ x_1 ∈ range NM, zc z x x_1 * g x x_1
  --> Y : ∀ (k : ℕ) {K : ℕ → ℕ → ℝ}, psd NM K → 0 ≤ ∑ x ∈ range NM, ∑ x_1 ∈ range NM, K x x_1 * if ocl x = ocl x_1 then Y1 z k x x_1 else 0
  --> CD : 0 ≤ 5 * ∑ x ∈ range NM, ∑ x_1 ∈ range NM, Yc z x x_1 * ga1 m x x_1 - ∑ x ∈ range NM, ∑ x_1 ∈ range NM, Yc z x x_1 * ∑ r ∈ range NM, Ga m x r x_1 r + …
  --> hh : 0 ≤ 2 * ∑ p ∈ range NM, Y1 z 2 p p - ∑ x ∈ range NM, ∑ x_1 ∈ range NM, Y1 z 2 x x_1 * ga1 m x x_1
  --> e : … = ∑ x ∈ range NM, ∑ x_1 ∈ range NM, Yc z x x_1 * ∑ r ∈ range NM, Ga m x r x_1 r + …  ⊢ (long)
  linarith
lemma lists (H : Sos.Facts) (B : Baz.Facts) (f) : S2 f = ∑ b ∈ range 8, ∑ t ∈ range (bn b), (bm b t : ℝ) / 2 * (f (bP b t) (bQ b t) + f (bQ b t) (bP b t)) := by
  trans S2 fun p q => ∑ b ∈ range 8, ∑ t ∈ range (bn b), (bm b t : ℝ) * ((if bP b t = p ∧ bQ b t = q then 1 else 0) + (if bQ b t = p ∧ bP b t = q then 1 else 0)) * (f p q / 2)
  --> ⊢ S2 f = S2 fun p q => ∑ b ∈ range 8, ∑ t ∈ range (bn b), ↑(bm b t) * ((if bP b t = p ∧ bQ b t = q then 1 else 0) + if bQ b t = p ∧ bP b t = q then 1 else 0) * (f p q / 2)
  · refine S2c fun p hp q hq => ?_
    --> p : ℕ;  hp : p < NM;  q : ℕ;  hq : q < NM
    --> ⊢ f p q = ∑ b ∈ range 8, ∑ t ∈ range (bn b), ↑(bm b t) * ((if bP b t = p ∧ bQ b t = q then 1 else 0) + if bQ b t = p ∧ bP b t = q then 1 else 0) * (f p q / 2)
    have := congrArg (Nat.cast (R := ℝ)) (H.2.1 p hp q hq); push_cast at this
    --> this : ∑ x ∈ range 8, ∑ x_1 ∈ range (bn x), ↑(bm x x_1) * ((if bP x x_1 = p ∧ bQ x x_1 = q then 1 else 0) + if bQ x x_1 = p ∧ bP x x_1 = q then 1 else 0) = 2
    simp only [← sum_mul, this]; /-> ⊢ f p q = 2 * (f p q / 2) -/ ring
  --> ⊢ (S2 fun p q => ∑ b ∈ range 8, ∑ t ∈ range (bn b), ↑(bm b t) * ((if bP b t = p ∧ bQ b t = q then 1 else 0) + if bQ b t = p ∧ bP b t = q then 1 else 0) * (f p q / 2)) = …
  have k (n) (F : ℕ → ℕ → ℕ → ℝ) : S2 (fun p q => ∑ b ∈ range n, F p q b) = ∑ b ∈ range n, S2 (F · · b) := sum_comm_cycle
  simp only [k]; refine sum_congr rfl fun b hb => sum_congr rfl fun t ht => ?_
  --> b : ℕ;  hb : b ∈ range 8;  t : ℕ;  ht : t ∈ range (bn b)
  --> ⊢ (S2 fun x1 x2 => ↑(bm b t) * ((if bP b t = x1 ∧ bQ b t = x2 then 1 else 0) + if bQ b t = x1 ∧ bP b t = x2 then 1 else 0) * (f x1 x2 / 2)) = …
  obtain ⟨p, q, -⟩ := B.1 b (mem_range.1 hb) t (mem_range.1 ht)
  --> p : bP b t < NM;  q : bQ b t < NM
  simp only [mul_assoc, S2m, add_mul, S2a]; simp [S2, ite_and, p, q]; /-> ⊢ ↑(bm b t) * (f (bP b t) (bQ b t) / 2 + f (bQ b t) (bP b t) / 2) = … -/ ring
lemma WW_zero (z) {p q r s} (h : bk p q ≠ bk r s) : WW z p q r s = 0 := by
  have a : bk r p ≠ bk q s := by contrapose! h; simp only [bk, xr_eq] at h ⊢; /-> h : (ocl r + ocl p + ocl q + ocl s) % 2 = 0 ∧ (ocl r / 2 + ocl p / 2 + ocl q / 2 + ocl s / 2) % 2 = 0 ∧ (ocl r / 4 + ocl p / 4 + ocl q / 4 + ocl s / 4) % 2 = 0  ⊢ (ocl p + ocl q + ocl r + ocl s) % 2 = 0 ∧ (ocl p / 2 + ocl q / 2 + ocl r / 2 + ocl s / 2) % 2 = 0 ∧ (ocl p / 4 + ocl q / 4 + ocl r / 4 + ocl s / 4) % 2 = 0 -/ simpa only [add_comm, add_left_comm, add_assoc] using h
  have b : bk s p ≠ bk q r := by contrapose! h; simp only [bk, xr_eq] at h ⊢; /-> h : (ocl s + ocl p + ocl q + ocl r) % 2 = 0 ∧ (ocl s / 2 + ocl p / 2 + ocl q / 2 + ocl r / 2) % 2 = 0 ∧ (ocl s / 4 + ocl p / 4 + ocl q / 4 + ocl r / 4) % 2 = 0  ⊢ (ocl p + ocl q + ocl r + ocl s) % 2 = 0 ∧ (ocl p / 2 + ocl q / 2 + ocl r / 2 + ocl s / 2) % 2 = 0 ∧ (ocl p / 4 + ocl q / 4 + ocl r / 4 + ocl s / 4) % 2 = 0 -/ simpa only [add_comm, add_left_comm, add_assoc] using h
  simp [WW, ZZ, h, a, b]; rintro rfl
  --> h : bk p q ≠ bk r q;  a : bk r p ≠ bk q q;  b : bk q p ≠ bk q r
  --> ⊢ (Yc z p r + if p = r then lam z / 4 * (Numerics.val p * Numerics.val q) - zN z else 0) = 0
  have : ocl p ≠ ocl r := fun c => h (by simp only [bk, c])
  simp [Yc, this, show p ≠ r by grind]
lemma sos2 (H : Sos.Facts) (B : Baz.Facts) {z} (hz : z < 3) (m : MM) : 0 ≤ LY z (Ga m) / 2 + S4 fun p q r s => WW z p q r s * Ga m p q r s := by
  rw [S4, lists H B, LY, sum_product, sum_div, ← sum_add_distrib]; refine sum_nonneg fun b hb => ?_
  --> b : ℕ;  hb : b ∈ range 8
  --> ⊢ 0 ≤ (∑ y ∈ range 2, ∑ t ∈ range (bn (b, y).1), ∑ u ∈ range (bn (b, y).1), YY z (b, y).1 (b, y).2 t u * K4 (Ga m) (b, y).1 (b, y).2 t u) / 2 + ∑ t ∈ range (bn b), ↑(bm b t) / 2 * ((S2 fun r s => WW z (bP b t) (bQ b t) r s * Ga m (bP b t) (bQ b t) r s) + S2 fun r s => WW z (bQ b t) (bP b t) r s * Ga m (bQ b t) (bP b t) r s)
  have hb' := mem_range.1 hb
  --> hb' : b < 8
  let K (s t u) := 2 * (Ga m (bP b t) (bQ b t) (bP b u) (bQ b u) + sgn s * Ga m (bP b t) (bQ b t) (bQ b u) (bP b u))
  have P (s) (hs : s < 2) : 0 ≤ ∑ t ∈ range (bn b), ∑ u ∈ range (bn b), (YY z b s t u + (bm b t * bm b u : ℝ) / 8 * W4 z b s t u) * K s t u := by
    have k := P_pk m _ (sgn_c s)
    --> k : PosKernel fun x y => 2 * (Ga m x.1 x.2 y.1 y.2 + sgn s * Ga m x.1 x.2 y.2 y.1)
    have sy (t u) : K s t u = K s u t := k.symm (bP b t, bQ b t) (bP b u, bQ b u)
    refine (psd_trace (B := K s) (H.2.2.2.1 b hb' z hz s hs) (pk_psd k _ fun t => (bP b t, bQ b t)) fun t _ u _ => sy t u).trans_eq ?_
    --> ⊢ ∑ i ∈ range (bn b), ∑ j ∈ range (bn b), ((if j < i then 2 * YY z b s i j else if j = i then YY z b s i j else 0) + ↑(bm b i * bm b j) / 8 * W4 z b s i j + if i = j ∧ s = 1 ∧ bP b i = bQ b i then 1 else 0) * K s i j = …
    have sm (F G : ℕ → ℕ → ℝ) (h : ∀ t u, F t u + F u t = G t u + G u t) : ∑ t ∈ range (bn b), ∑ u ∈ range (bn b), F t u = ∑ t ∈ range (bn b), ∑ u ∈ range (bn b), G t u := by
      have := sum_congr (rfl : range (bn b) = _) fun t _ => sum_congr (rfl : range (bn b) = _) fun u _ => h t u
      --> this : ∑ t ∈ range (bn b), ∑ u ∈ range (bn b), (F t u + F u t) = ∑ t ∈ range (bn b), ∑ u ∈ range (bn b), (G t u + G u t)
      simp only [sum_add_distrib] at this
      --> this : ∑ x ∈ range (bn b), ∑ x_1 ∈ range (bn b), F x x_1 + ∑ x ∈ range (bn b), ∑ x_1 ∈ range (bn b), F x_1 x = ∑ x ∈ range (bn b), ∑ x_1 ∈ range (bn b), G x x_1 + ∑ x ∈ range (bn b), ∑ x_1 ∈ range (bn b), G x_1 x
      rw [sum_comm (f := fun t u => F u t), sum_comm (f := fun t u => G u t)] at this; /-> this : … + ∑ y ∈ range (bn b), ∑ x ∈ range (bn b), F y x = … + ∑ y ∈ range (bn b), ∑ x ∈ range (bn b), G y x -/ linarith
    refine sm _ _ fun t u => ?_
    --> t u : ℕ  ⊢ (long)
    have y : YY z b s u t = YY z b s t u := sum_congr rfl fun _ _ => mul_comm ..
    rw [sy u t, y]
    rcases lt_trichotomy t u with h | rfl | h
    --> h : t < u  ⊢ (long)
    · simp [h, h.ne, h.ne', h.not_gt]; /-> ⊢ … * K s t u + (2 * YY z b s t u + ↑(bm b u) * ↑(bm b t) / 8 * W4 z b s u t) * K s t u = (YY z b s t u + ↑(bm b t) * ↑(bm b u) / 8 * W4 z b s t u) * K s t u + (YY z b s t u + ↑(bm b u) * ↑(bm b t) / 8 * W4 z b s u t) * K s t u -/ ring
    --> y : YY z b s t t = YY z b s t t  ⊢ (long)
    · by_cases c : s = 1 ∧ bP b t = bQ b t
      --> c : s = 1 ∧ bP b t = bQ b t  ⊢ (long)
      · simp [K, c.1, c.2, sgn]
      --> c : ¬(s = 1 ∧ bP b t = bQ b t)  ⊢ (long)
      · simp [c]
    --> h : u < t  ⊢ (long)
    · simp [h, h.ne, h.ne', h.not_gt]; /-> ⊢ (2 * YY z b s t u + …) * K s t u + ↑(bm b u) * ↑(bm b t) / 8 * W4 z b s u t * K s t u = (YY z b s t u + ↑(bm b t) * ↑(bm b u) / 8 * W4 z b s t u) * K s t u + (YY z b s t u + ↑(bm b u) * ↑(bm b t) / 8 * W4 z b s u t) * K s t u -/ ring
  refine (div_nonneg (add_nonneg (P 0 (by omega)) (P 1 (by omega))) zero_le_two).trans_eq ?_
  --> ⊢ (∑ t ∈ range (bn b), ∑ u ∈ range (bn b), (YY z b 0 t u + ↑(bm b t) * ↑(bm b u) / 8 * W4 z b 0 t u) * K 0 t u + ∑ t ∈ range (bn b), ∑ u ∈ range (bn b), (YY z b 1 t u + ↑(bm b t) * ↑(bm b u) / 8 * W4 z b 1 t u) * K 1 t u) / 2 = …
  rw [s2]; simp only [← sum_add_distrib, sum_div]; refine sum_congr rfl fun t ht => ?_
  --> t : ℕ;  ht : t ∈ range (bn b)
  --> ⊢ ∑ i ∈ range (bn b), ((YY z b 0 t i + ↑(bm b t) * ↑(bm b i) / 8 * W4 z b 0 t i) * K 0 t i + (YY z b 1 t i + ↑(bm b t) * ↑(bm b i) / 8 * W4 z b 1 t i) * K 1 t i) / 2 = ∑ i ∈ range (bn b), (YY z b 0 t i * K4 (Ga m) b 0 t i + YY z b 1 t i * K4 (Ga m) b 1 t i) / 2 + …
  rw [← S2a, lists H B, sum_eq_single_of_mem b hb, mul_sum, ← sum_add_distrib]
  · refine sum_congr rfl fun u _ => ?_
    --> u : ℕ;  x✝ : u ∈ range (bn b)  ⊢ (long)
    simp only [K, K4, W4, Ga_swap m (bQ b t) (bP b t), sgn, if_true, one_ne_zero, if_false]; ring
  · refine fun c hc n => sum_eq_zero fun u hu => ?_
    --> c : ℕ;  hc : c ∈ range 8;  n : c ≠ b;  u : ℕ;  hu : u ∈ range (bn c)
    --> ⊢ ↑(bm c u) / 2 * (WW z (bP b t) (bQ b t) (bP c u) (bQ c u) * Ga m (bP b t) (bQ b t) (bP c u) (bQ c u) + WW z (bQ b t) (bP b t) (bP c u) (bQ c u) * Ga m (bQ b t) (bP b t) (bP c u) (bQ c u) + (WW z (bP b t) (bQ b t) (bQ c u) (bP c u) * Ga m (bP b t) (bQ b t) (bQ c u) (bP c u) + WW z (bQ b t) (bP b t) (bQ c u) (bP c u) * Ga m (bQ b t) (bP b t) (bQ c u) (bP c u))) = 0
    have := (B.1 b hb' t (mem_range.1 ht)).2.2; have := (B.1 c (mem_range.1 hc) u (mem_range.1 hu)).2.2
    --> this✝ : bk (bP b t) (bQ b t) = b;  this : bk (bP c u) (bQ c u) = c
    have := bk_comm (bP b t) (bQ b t); have := bk_comm (bP c u) (bQ c u)
    --> this✝ : bk (bP b t) (bQ b t) = bk (bQ b t) (bP b t)
    --> this : bk (bP c u) (bQ c u) = bk (bQ c u) (bP c u)
    simp (disch := omega) only [WW_zero]; /-> ⊢ ↑(bm c u) / 2 * (0 * … + 0 * … + (0 * … + 0 * …)) = 0 -/ simp
end B
end
end

-- Module Upper
def Upper.Facts : Prop :=
  (∀ «n» : ℕ, «n» < (Numerics.«uN») → ((∀ «i» : ℕ, «i» < (6 : ℕ) → (∀ «j» : ℕ, «j» < (6 : ℕ) → ((Numerics.«uA» «n» «i» «j») = (Numerics.«uA» «n» «j» «i»)))) ∧ (Numerics.psd (6 : ℕ) fun «i» «j» : ℕ => ((Numerics.«uA» «n» «i» «j») - (if («i» = «j») then (0.0001 : ℝ) else (0 : ℝ)))))) ∧
  (((∑ «a» ∈ Finset.range (Numerics.«uN»), (∑ «b» ∈ Finset.range (Numerics.«uN»), (Numerics.«uH» (max «a» «b») (min «a» «b»))))) < (0 : ℝ)) ∧
  True
section
open Finset Numerics QM Real ECG
set_option maxHeartbeats 300000
noncomputable section
namespace B
abbrev S : Particles 6 := molecule 6 3 nuclei
lemma SR : Regular S := regular_molecule ..
lemma nsq (a b : ℝ) : ‖(!₂[0,0,a] : Space) - !₂[0,0,b]‖ = |a-b| := by
  simp [EuclideanSpace.norm_eq, Fin.sum_univ_three, sqrt_sq_eq_abs]
lemma nrep : nuclearRepulsion nuclei = 8.5/2.507 := by
  simp only [nuclearRepulsion, nuclei, List.map, nsq]; /-> ⊢ [1 * 4 / |-2.507 - 0|, 1 * 1 / |-2.507 - 2.507|].sum + ([4 * 1 / |0 - 2.507|].sum + ([].sum + 0)) = 8.5 / 2.507 -/ norm_num
lemma ucou_eq (v m : ℝ) : ucou v m = qm_avg_inv v (m^2) := by
  unfold ucou; split_ifs with h
  --> h : 0 < v ∧ 1e-12 < |m|  ⊢ erf (1 / √v * m) / m = qm_avg_inv v (m ^ 2)
  · rw [← softCoulomb_eq_erf _ (by rintro rfl; norm_num at h), softCoulomb_eq_boys, qm_avg_inv, sqrt_mul pi_pos.le, div_pow, sq_sqrt h.1.le]
    --> ⊢ 2 * (1 / √v) / √π * boys 0 (1 ^ 2 / v * m ^ 2) = 2 / (√π * √v) * boys 0 (m ^ 2 / v)
    congr 1; ring; congr 1; /-> ⊢ 1 ^ 2 / v * m ^ 2 = m ^ 2 / v -/ ring
  --> h : ¬(0 < v ∧ 1e-12 < |m|)  ⊢ qm_avg_inv v (m ^ 2) = qm_avg_inv v (m ^ 2)
  · rfl
lemma boys_lin {x d : ℝ} (hx : 0 ≤ x) (hd : |d| ≤ 1) : |boys 0 (x+d) - (boys 0 x - boys 1 x * d)| ≤ d * d := by
  unfold boys
  rw [← intervalIntegral.integral_mul_const, ← intervalIntegral.integral_sub, ← intervalIntegral.integral_sub]
  · refine (intervalIntegral.norm_integral_le_of_norm_le_const (E := ℝ) (C := d*d) fun t ht => ?_).trans_eq (by simp)
    --> t : ℝ;  ht : t ∈ Set.uIoc 0 1
    --> ⊢ ‖t ^ (2 * 0) * rexp (-(x + d) * t ^ 2) - (t ^ (2 * 0) * rexp (-x * t ^ 2) - t ^ (2 * 1) * rexp (-x * t ^ 2) * d)‖ ≤ d * d
    rw [Set.uIoc_of_le zero_le_one] at ht
    --> ht : t ∈ Set.Ioc 0 1
    have t1 : t^2 ≤ 1 := pow_le_one₀ ht.1.le ht.2
    have k : |-d*t^2| ≤ |d| := by rw [abs_mul, abs_neg, abs_sq]; /-> ⊢ |d| * t ^ 2 ≤ |d| -/ exact mul_le_of_le_one_right (abs_nonneg _) t1
    have e : t^(2*0) * exp (-(x+d)*t^2) - (t^(2*0) * exp (-x*t^2) - t^(2*1) * exp (-x*t^2) * d) = exp (-x*t^2) * (exp (-d*t^2) - 1 - -d*t^2) := by
      rw [neg_add, add_mul, exp_add]; /-> ⊢ t ^ (2 * 0) * (rexp (-x * t ^ 2) * rexp (-d * t ^ 2)) - … = … -/ ring
    rw [e, Real.norm_eq_abs, abs_mul, abs_exp, ← sq]
    --> ⊢ rexp (-x * t ^ 2) * |rexp (-d * t ^ 2) - 1 - -d * t ^ 2| ≤ d ^ 2
    exact (mul_le_of_le_one_left (abs_nonneg _) (exp_le_one_iff.2 (by nlinarith [sq_nonneg t]))).trans ((abs_exp_sub_one_sub_id_le (k.trans hd)).trans (sq_le_sq.2 k))
  --> ⊢ IntervalIntegrable (fun t => t ^ (2 * 0) * rexp (-(x + d) * t ^ 2)) volume 0 1
  all_goals exact Continuous.intervalIntegrable (by fun_prop) _ _
lemma vcou_err (v m : ℝ) : |ucou v m - vcou v m| ≤ btol := by
  simp only [vcou]
  --> ⊢ |ucou v m - if |m ^ 2 / v - bx (bfind 20 524288 0 (m ^ 2 / v * 8192))| < 1 ∧ 2 / √(bpi * v) * ((m ^ 2 / v - bx (bfind 20 524288 0 (m ^ 2 / v * 8192))) * (m ^ 2 / v - bx (bfind 20 524288 0 (m ^ 2 / v * 8192)))) < btol then 2 / √(bpi * v) * (bz (bfind 20 524288 0 (m ^ 2 / v * 8192)) - bo (bfind 20 524288 0 (m ^ 2 / v * 8192)) * (m ^ 2 / v - bx (bfind 20 524288 0 (m ^ 2 / v * 8192)))) else ucou v m| ≤ btol
  split_ifs with h
  --> h : |m ^ 2 / v - bx (bfind 20 524288 0 (m ^ 2 / v * 8192))| < 1 ∧ 2 / √(bpi * v) * ((m ^ 2 / v - bx (bfind 20 524288 0 (m ^ 2 / v * 8192))) * (m ^ 2 / v - bx (bfind 20 524288 0 (m ^ 2 / v * 8192)))) < btol
  --> ⊢ |ucou v m - …| ≤ btol
  · generalize bfind _ _ _ _ = i at h ⊢
    --> i : ℕ;  h : |m ^ 2 / v - bx i| < 1 ∧ 2 / √(bpi * v) * ((m ^ 2 / v - bx i) * (m ^ 2 / v - bx i)) < btol
    --> ⊢ |ucou v m - 2 / √(bpi * v) * (bz i - bo i * (m ^ 2 / v - bx i))| ≤ btol
    simp only [bpi] at h ⊢
    --> h : |m ^ 2 / v - bx i| < 1 ∧ 2 / √(π * v) * ((m ^ 2 / v - bx i) * (m ^ 2 / v - bx i)) < btol
    --> ⊢ |ucou v m - 2 / √(π * v) * (bz i - bo i * (m ^ 2 / v - bx i))| ≤ btol
    have p : 0 < bx i := by unfold bx; /-> ⊢ 0 < (↑i + 0.5) / 8192 -/ positivity
    have a : bz i = boys 0 (bx i) := by rw [bz, ucou_eq, qm_avg_inv, sq_sqrt p.le, mul_one, div_one]; /-> ⊢ 2 / √π * boys 0 (bx i) * √π / 2 = boys 0 (bx i) -/ field_simp
    have b : bo i = boys 1 (bx i) := by have := boys_succ 0 (bx i); rw [bo, a]; field_simp; simp at this; /-> this : boys 0 (bx i) = 2 * bx i * boys 1 (bx i) + rexp (-bx i)  ⊢ boys 0 (bx i) - rexp (-bx i) = bx i * 2 * boys 1 (bx i) -/ linarith
    rw [ucou_eq, qm_avg_inv, a, b, ← mul_sub, abs_mul, abs_of_nonneg (by positivity)]
    --> ⊢ 2 / √(π * v) * |boys 0 (m ^ 2 / v) - (boys 0 (bx i) - boys 1 (bx i) * (m ^ 2 / v - bx i))| ≤ btol
    refine le_trans (mul_le_mul_of_nonneg_left ?_ (by positivity)) h.2.le
    --> ⊢ … ≤ (m ^ 2 / v - bx i) * (m ^ 2 / v - bx i)
    simpa only [add_sub_cancel] using boys_lin p.le h.1.le
  --> h : ¬(|m ^ 2 / v - bx (bfind 20 524288 0 (m ^ 2 / v * 8192))| < 1 ∧ 2 / √(bpi * v) * ((m ^ 2 / v - bx (bfind 20 524288 0 (m ^ 2 / v * 8192))) * (m ^ 2 / v - bx (bfind 20 524288 0 (m ^ 2 / v * 8192)))) < btol)
  --> ⊢ |ucou v m - ucou v m| ≤ btol
  · norm_num [btol]
def cs (f : ℝ → ℝ → ℝ) (K : ℕ → ℕ → ℝ) (m : ℕ → ℝ) := ∑ i ∈ range 6, (∑ j ∈ range i, f (K i i - K i j - K j i + K j j) (m i - m j) - (f (K i i) (m i + 2.507) + 4 * f (K i i) (m i) + f (K i i) (m i - 2.507)))
lemma cs_le {f g : ℝ → ℝ → ℝ} (h : ∀ v m, |f v m - g v m| ≤ btol) (K m) : cs f K m - cs g K m ≤ 51 * btol := by
  rw [cs, cs, ← sum_sub_distrib]
  --> ⊢ ∑ x ∈ range 6, (∑ j ∈ range x, f (K x x - K x j - K j x + K j j) (m x - m j) - (f (K x x) (m x + 2.507) + 4 * f (K x x) (m x) + f (K x x) (m x - 2.507)) - (∑ j ∈ range x, g (K x x - K x j - K j x + K j j) (m x - m j) - (g (K x x) (m x + 2.507) + 4 * g (K x x) (m x) + g (K x x) (m x - 2.507)))) ≤ 51 * btol
  refine (sum_le_sum (g := fun i : ℕ => (i+6)*btol) fun i _ => ?_).trans_eq (by simp [sum_range_succ]; /-> ⊢ 6 * btol + (1 + 6) * btol + (2 + 6) * btol + (3 + 6) * btol + (4 + 6) * btol + (5 + 6) * btol = 51 * btol -/ ring)
  --> i : ℕ;  x✝ : i ∈ range 6
  --> ⊢ ∑ j ∈ range i, f (K i i - K i j - K j i + K j j) (m i - m j) - (f (K i i) (m i + 2.507) + 4 * f (K i i) (m i) + f (K i i) (m i - 2.507)) - (∑ j ∈ range i, g (K i i - K i j - K j i + K j j) (m i - m j) - (g (K i i) (m i + 2.507) + 4 * g (K i i) (m i) + g (K i i) (m i - 2.507))) ≤ (↑i + 6) * btol
  have := sum_le_sum (s := range i) fun j _ => (abs_le.1 (h (K i i - K i j - K j i + K j j) (m i - m j))).2
  --> this : ∑ i_1 ∈ range i, (f (K i i - K i i_1 - K i_1 i + K i_1 i_1) (m i - m i_1) - g (K i i - K i i_1 - K i_1 i + K i_1 i_1) (m i - m i_1)) ≤ ∑ i ∈ range i, btol
  rw [sum_sub_distrib, sum_const, card_range, nsmul_eq_mul] at this
  --> this : ∑ x ∈ range i, f (K i i - K i x - K x i + K x x) (m i - m x) - ∑ x ∈ range i, g (K i i - K i x - K x i + K x x) (m i - m x) ≤ ↑i * btol
  have k (x) := (abs_le.1 (h (K i i) x)).1
  --> k : ∀ (x : ℝ), -btol ≤ f (K i i) x - g (K i i) x
  linarith [k (m i + 2.507), k (m i), k (m i - 2.507)]
lemma uerr_le (c s t n e : ℝ) (K m) : c * (s * (t + cs ucou K m + n - e)) ≤ uerr (c*s) (t + cs vcou K m + n - e) := by
  have := mul_le_mul_of_nonneg_left (abs_sub_le_iff.2 ⟨cs_le vcou_err K m, cs_le (fun v m => (abs_sub_comm ..).trans_le (vcou_err v m)) K m⟩) (abs_nonneg (c*s))
  --> this : |c * s| * |cs ucou K m - cs vcou K m| ≤ |c * s| * (51 * btol)
  rw [← abs_mul] at this; unfold uerr; /-> this : |c * s * (cs ucou K m - cs vcou K m)| ≤ |c * s| * (51 * btol)  ⊢ c * (s * (t + cs ucou K m + n - e)) ≤ c * s * (t + cs vcou K m + n - e) + |c * s| * (51 * btol) -/ linarith [(abs_le.1 this).2]
def FF (f g : Config 6 → ℝ) := form S f g - uE * ∫ x, f x * g x
def zt (s : ℕ → ℝ) (i k : ℕ) : ℝ := if k = 2 then s i else 0
lemma zt_pt (s) (i : Fin 6) : points 6 (zt s) i = !₂[0,0,s i] := by ext k; fin_cases k <;> rfl
lemma FF_gauss {A B : ℕ → ℕ → ℝ} (hA : (square 6 A).PosDef) (hB : (square 6 B).PosDef) (s t m : ℕ → ℝ) (C K : ℕ → ℕ → ℝ) (d : ℝ)
    (hC : C = fun i j => A i j + B i j) (hK : K = eliminate C 6) (hd : ∏ k ∈ range 6, eliminate C k k k = d)
    (hm : ∀ i, ∑ j ∈ range 6, K i j * ∑ l ∈ range 6, (A j l * s l + B j l * t l) = m i) :
    FF (gauss (square 6 A) (points 6 (zt s))) (gauss (square 6 B) (points 6 (zt t))) =
    exp (∑ i ∈ range 6, (s i - t i) * ∑ j ∈ range 6, A i j * (m j - s j)) * √(π^6/d)^3 *
    (∑ i ∈ range 6, 3 * ∑ j ∈ range 6, A i j * ∑ l ∈ range 6, K j l * B i l - ∑ i ∈ range 6, 2 * (∑ j ∈ range 6, A i j * (m j - s j))^2
     + ∑ i ∈ range 6, (∑ j ∈ range i, ucou (K i i - K i j - K j i + K j j) (m i - m j) - (ucou (K i i) (m i + 2.507) + 4 * ucou (K i i) (m i) + ucou (K i i) (m i - 2.507))) + 8.5/2.507 - uE) := by
  obtain ⟨a, b, c, e⟩ := of_tables hA hB (zt s) (zt t) C K (zt m) hC hK (by funext i k; /-> i k : ℕ  ⊢ zt m i k = ∑ j ∈ range 6, K i j * ∑ l ∈ range 6, (A j l * zt s l k + B j l * zt t l k) -/ by_cases h : k = 2 <;> simp [zt, h, hm])
  --> a : (square 6 A + square 6 B)⁻¹ = square 6 K
  --> b : centre (square 6 A) (square 6 B) (points 6 (zt s)) (points 6 (zt t)) = points 6 (zt m)
  --> c : overlap (square 6 A) (square 6 B) (points 6 (zt s)) (points 6 (zt t)) = rexp (∑ i ∈ range 6, ∑ k ∈ range 3, (zt s i k - zt t i k) * ∑ j ∈ range 6, A i j * (zt m j k - zt s j k)) * √(π ^ 6 / ∏ k ∈ range 6, eliminate C k k k) ^ 3
  --> e : ∀ (i : Fin 6), kineticRatio (square 6 A) (square 6 B) (points 6 (zt s)) (points 6 (zt t)) i = 3 * ∑ j ∈ range 6, A (↑i) j * ∑ l ∈ range 6, K j l * B (↑i) l - 2 * ∑ k ∈ range 3, (∑ j ∈ range 6, A (↑i) j * (zt m j k - zt s j k)) ^ 2
  have s3 (f : ℕ → ℝ) : ∑ k ∈ range 3, f k = f 0 + f 1 + f 2 := by simp [sum_range_succ]
  rw [FF, form_gauss SR.weight hA hB, integral_gauss_mul hA hB, avg_molecule (hA.add hB).inv, mul_comm uE, ← mul_sub, a, b, c, hd, nrep, ← add_assoc]
  refine congrArg₂ _ (by simp [s3, zt]) (congrArg (· + _ - _) (congrArg₂ _ ?_ ?_))
  --> ⊢ ∑ i, kineticRatio (square 6 A) (square 6 B) (points 6 (zt s)) (points 6 (zt t)) i / S.mass i = …
  · rw [← sum_sub_distrib, sum_range]; refine sum_congr rfl fun i _ => ?_
    --> i : Fin 6;  x✝ : i ∈ univ
    --> ⊢ … = 3 * ∑ j ∈ range 6, A (↑i) j * ∑ l ∈ range 6, K j l * B (↑i) l - 2 * (∑ j ∈ range 6, A (↑i) j * (m j - s j)) ^ 2
    simp [e, s3, zt, molecule]
  --> ⊢ ∑ i, (∑ j < i, qm_avg_inv (square 6 K i i - square 6 K i j - square 6 K j i + square 6 K j j) (‖points 6 (zt m) i - points 6 (zt m) j‖ ^ 2) - (List.map (fun n => n.1 * qm_avg_inv (square 6 K i i) (‖points 6 (zt m) i - n.2‖ ^ 2)) nuclei).sum) = …
  · rw [sum_range]; refine sum_congr rfl fun i _ => ?_
    --> i : Fin 6;  x✝ : i ∈ univ
    --> ⊢ … - … = ∑ j ∈ range ↑i, ucou (K ↑i ↑i - K (↑i) j - K j ↑i + K j j) (m ↑i - m j) - (ucou (K ↑i ↑i) (m ↑i + 2.507) + 4 * ucou (K ↑i ↑i) (m ↑i) + ucou (K ↑i ↑i) (m ↑i - 2.507))
    simp only [zt_pt, nuclei, List.map, nsq, ucou_eq, sq_abs, square, Matrix.of_apply]
    rw [← Nat.Iio_eq_range, ← Fin.map_valEmbedding_Iio, sum_map]; simp [add_assoc]
def fl (g : ℕ) : Equiv.Perm (Fin 6) := if g = 0 then 1 else Equiv.addRight 3
def ug (n : ℕ) := gauss (square 6 (uA n)) (points 6 (zt (us n)))
def tw (g e : ℕ) (f : Config 6 → ℝ) (x : Config 6) := f (usg e • (x ∘ fl g))
lemma upd (H : Upper.Facts) {n} (h : n < uN) : (square 6 (uA n)).PosDef := posDef_square (by norm_num) (H.1 n h).1 (H.1 n h).2
lemma tw_ug (H : Upper.Facts) {b g} (h : b < uN) (hg : g < 2) (e) :
    (square 6 fun i j => uA b (uq g i) (uq g j)).PosDef ∧ tw g e (ug b) = gauss (square 6 fun i j => uA b (uq g i) (uq g j)) (points 6 (zt fun i => usg e * us b (uq g i))) := by
  obtain ⟨p, q⟩ := permute_tables (upd H h) (σ := (fl g).symm) (q := uq g) (by interval_cases g <;> simp only [uq, fl] <;> decide) (zt fun i => usg e * us b i)
  --> p : (square 6 fun i j => uA b (uq g i) (uq g j)).PosDef
  --> q : ∀ (x : Fin 6 → Space), gauss (square 6 (uA b)) (points 6 (zt fun i => usg e * us b i)) (x ∘ ⇑(Equiv.symm (fl g)).symm) = gauss (square 6 fun i j => uA b (uq g i) (uq g j)) (points 6 fun i => zt (fun i => usg e * us b i) (uq g i)) x
  refine ⟨p, funext fun x => Eq.trans ?_ (q x)⟩
  --> x : Config 6
  --> ⊢ tw g e (ug b) x = gauss (square 6 (uA b)) (points 6 (zt fun i => usg e * us b i)) (x ∘ ⇑(Equiv.symm (fl g)).symm)
  unfold tw ug usg; split_ifs
  --> h✝ : e = 0
  --> ⊢ gauss (square 6 (uA b)) (points 6 (zt (us b))) (1 • x ∘ ⇑(fl g)) = gauss (square 6 (uA b)) (points 6 (zt fun i => 1 * us b i)) (x ∘ ⇑(Equiv.symm (fl g)).symm)
  · simp
  --> h✝ : ¬e = 0
  --> ⊢ gauss (square 6 (uA b)) (points 6 (zt (us b))) (-1 • x ∘ ⇑(fl g)) = gauss (square 6 (uA b)) (points 6 (zt fun i => -1 * us b i)) (x ∘ ⇑(Equiv.symm (fl g)).symm)
  · have := gauss_comp_isometry (A := square 6 (uA b)) (.neg ℝ) (points 6 (zt (us b))) (x ∘ fl g)
    --> this : gauss (square 6 (uA b)) (points 6 (zt (us b))) (⇑(LinearIsometryEquiv.neg ℝ) ∘ x ∘ ⇑(fl g)) = gauss (square 6 (uA b)) (⇑(LinearIsometryEquiv.neg ℝ).symm ∘ points 6 (zt (us b))) (x ∘ ⇑(fl g))
    rw [neg_one_smul]; refine this.trans ?_; congr 1; funext i; ext k; /-> i : Fin 6;  k : Fin 3  ⊢ ((⇑(LinearIsometryEquiv.neg ℝ).symm ∘ points 6 (zt (us b))) i).ofLp k = (points 6 (zt fun i => -1 * us b i) i).ofLp k -/ fin_cases k <;> simp [points, zt]
lemma uel_eq (H : Upper.Facts) {a b g} (ha : a < uN) (hb : b < uN) (hg : g < 2) (p c) :
    ∑ e ∈ range 2, c * FF (ug a) (fun x => tw g e (ug b) (x ∘ (spinPerm 6 3 p).symm)) ≤ uel a b g p c := by
  unfold uel; extract_lets Bm K0 K1 K2 K3 K4 K5 K6 tr dt v m w
  --> Bm K0 K1 K2 K3 K4 K5 K6 : ℕ → ℕ → ℝ;  tr dt : ℝ;  v m w : ℕ → ℕ → ℝ
  --> ⊢ … ≤ ∑ e ∈ range 2, uerr (c * (rexp (∑ i ∈ range 6, (us a i - usg e * us b (up g p i)) * w e i) * dt)) (tr - ∑ i ∈ range 6, 2 * w e i ^ 2 + ∑ i ∈ range 6, (∑ j ∈ range i, vcou (K6 i i - K6 i j - K6 j i + K6 j j) (m e i - m e j) - (vcou (K6 i i) (m e i + bond) + 4 * vcou (K6 i i) (m e i) + vcou (K6 i i) (m e i - bond))) + 8.5 / bond - uE)
  refine sum_le_sum fun e _ => ?_
  --> e : ℕ;  x✝ : e ∈ range 2
  --> ⊢ (c * FF (ug a) fun x => tw g e (ug b) (x ∘ ⇑(Equiv.symm (spinPerm 6 3 p)))) ≤ uerr (c * (rexp (∑ i ∈ range 6, (us a i - usg e * us b (up g p i)) * w e i) * dt)) (tr - ∑ i ∈ range 6, 2 * w e i ^ 2 + ∑ i ∈ range 6, (∑ j ∈ range i, vcou (K6 i i - K6 i j - K6 j i + K6 j j) (m e i - m e j) - (vcou (K6 i i) (m e i + bond) + 4 * vcou (K6 i i) (m e i) + vcou (K6 i i) (m e i - bond))) + 8.5 / bond - uE)
  obtain ⟨r, s⟩ := tw_ug H hb hg e
  --> r : (square 6 fun i j => uA b (uq g i) (uq g j)).PosDef
  --> s : tw g e (ug b) = gauss (square 6 fun i j => uA b (uq g i) (uq g j)) (points 6 (zt fun i => usg e * us b (uq g i)))
  obtain ⟨t, u⟩ := permute_tables r (spinPerm_val (up := 3) p) (zt fun i => usg e * us b (uq g i))
  --> t : (square 6 fun i j => uA b (uq g (qm_perm 6 3 p i)) (uq g (qm_perm 6 3 p j))).PosDef
  --> u : ∀ (x : Fin 6 → Space), gauss (square 6 fun i j => uA b (uq g i) (uq g j)) (points 6 (zt fun i => usg e * us b (uq g i))) (x ∘ ⇑(Equiv.symm (spinPerm 6 3 p))) = gauss (square 6 fun i j => uA b (uq g (qm_perm 6 3 p i)) (uq g (qm_perm 6 3 p j))) (points 6 fun i => zt (fun i => usg e * us b (uq g i)) (qm_perm 6 3 p i)) x
  simp only [s, u]
  --> ⊢ (c * FF (ug a) fun x => gauss (square 6 fun i j => uA b (uq g (qm_perm 6 3 p i)) (uq g (qm_perm 6 3 p j))) (points 6 fun i => zt (fun i => usg e * us b (uq g i)) (qm_perm 6 3 p i)) x) ≤ …
  exact (congrArg (c * ·) (FF_gauss (B := Bm) (upd H ha) t (us a) (fun i => usg e * us b (up g p i)) (m e) K0 K6 (K0 0 0 * K1 1 1 * K2 2 2 * K3 3 3 * K4 4 4 * K5 5 5) rfl rfl
    (by simp only [prod_range_succ, prod_range_zero, one_mul]; rfl) (fun _ => rfl))).trans_le (uerr_le c _ _ _ _ K6 (m e))
lemma FF_perm (σ : Equiv.Perm (Fin 6)) (f g) : FF (fun x => f (x ∘ σ)) (fun x => g (x ∘ σ)) = FF f g := by
  rw [FF, Antisymmetry.form_permute σ (fun _ => rfl) (molecule_potential_comp _ σ), integral_relabel σ fun x => f x * g x]; /-> ⊢ form (molecule 6 3 nuclei) f g - uE * ∫ (x : Config 6), f x * g x = FF f g -/ rfl
lemma FF_neg (f g) : FF (fun x => f (-x)) (fun x => g (-x)) = FF f g := by
  have : (volume : Measure (Config 6)).IsNegInvariant := ⟨(volume_preserving_arrowCongr' (Equiv.refl (Fin 6)) (LinearIsometryEquiv.neg ℝ (E := Space)).toMeasurableEquiv (LinearIsometryEquiv.measurePreserving _)).map_eq⟩
  rw [FF, FF, integral_neg_eq_self fun x => f x * g x, form, form]; congr 1
  --> ⊢ ∫ (x : Config 6), ∑ i, ∑ k, pd (unitOf i k) (fun x => f (-x)) x * pd (unitOf i k) (fun x => g (-x)) x / (2 * S.mass i) + S.potential x * (f (-x) * g (-x)) = ∫ (x : Config 6), ∑ i, ∑ k, pd (unitOf i k) f x * pd (unitOf i k) g x / (2 * S.mass i) + S.potential x * (f x * g x)
  rw [← integral_neg_eq_self]; congr 1; funext x
  --> x : Config 6
  --> ⊢ ∑ i, ∑ k, pd (unitOf i k) (fun x => f (-x)) (-x) * pd (unitOf i k) (fun x => g (-x)) (-x) / (2 * S.mass i) + S.potential (-x) * (f (- -x) * g (- -x)) = …
  have a (f : Config 6 → ℝ) (v x) : pd v (fun x => f (-x)) x = -pd v f (-x) := by
    simpa [pd] using pd_affine (.neg ℝ) 0 f v x
  have b : S.potential (-x) = S.potential x := by
    have n (y : Space) (c : ℝ) : ‖-y - !₂[0,0,c]‖ = ‖y - !₂[0,0,-c]‖ := by
      rw [← norm_neg]; congr 1; ext k; /-> k : Fin 3  ⊢ (-(-y - !₂[0, 0, c])).ofLp k = (y - !₂[0, 0, -c]).ofLp k -/ fin_cases k <;> simp [add_comm]
    simp only [molecule, coulomb]; congr 1; refine sum_congr rfl fun i _ => ?_
    --> i : Fin 6;  x✝ : i ∈ univ
    --> ⊢ ∑ j < i, 1 / ‖(-x) i - (-x) j‖ - (List.map (fun n => n.1 / ‖(-x) i - n.2‖) nuclei).sum = ∑ j < i, 1 / ‖x i - x j‖ - (List.map (fun n => n.1 / ‖x i - n.2‖) nuclei).sum
    simp only [nuclei, List.map, Pi.neg_apply, n, neg_sub_neg, norm_sub_rev _ (x i), neg_neg, neg_zero, List.sum_cons]; /-> ⊢ ∑ x_1 < i, 1 / ‖x i - x x_1‖ - (1 / ‖x i - !₂[0, 0, 2.507]‖ + (4 / ‖x i - !₂[0, 0, 0]‖ + (1 / ‖x i - !₂[0, 0, -2.507]‖ + [].sum))) = ∑ j < i, 1 / ‖x i - x j‖ - (1 / ‖x i - !₂[0, 0, -2.507]‖ + (4 / ‖x i - !₂[0, 0, 0]‖ + (1 / ‖x i - !₂[0, 0, 2.507]‖ + [].sum))) -/ ring
  simp only [a, b, neg_neg, neg_mul_neg]
lemma FF_tw (g e f h) : FF (tw g e f) (tw g e h) = FF f h := by
  refine (FF_perm (fl g) (fun x => f (usg e • x)) fun x => h (usg e • x)).trans ?_
  --> ⊢ (FF (fun x => f (usg e • x)) fun x => h (usg e • x)) = FF f h
  unfold usg; /-> ⊢ (FF (fun x => f ((if e = 0 then 1 else -1) • x)) fun x => h ((if e = 0 then 1 else -1) • x)) = FF f h -/ split_ifs <;> simp [FF_neg]
lemma FF_comm (f g) : FF f g = FF g f := by rw [FF, FF, form_comm]; /-> ⊢ form S g f - uE * ∫ (x : Config 6), f x * g x = form S g f - uE * ∫ (x : Config 6), g x * f x -/ simp only [mul_comm]
lemma FF_sum {ι} (s : Finset ι) (c : ι → ℝ) (u : ι → Config 6 → ℝ) {f} (hu : ∀ i ∈ s, Trial (u i)) (hf : Trial f) :
    FF (fun x => ∑ i ∈ s, c i * u i x) f = ∑ i ∈ s, c i * FF (u i) f := by
  simp only [FF, sum_mul, mul_assoc]
  --> ⊢ form S (fun x => ∑ i ∈ s, c i * u i x) f - uE * ∫ (x : Config 6), ∑ x_1 ∈ s, c x_1 * (u x_1 x * f x) = ∑ i ∈ s, c i * (form S (u i) f - uE * ∫ (x : Config 6), u i x * f x)
  rw [form_sum SR.weight _ _ hu hf, integral_finsetSum _ fun i hi => by have := hu i hi; fun_prop, mul_sum, ← sum_sub_distrib]
  --> ⊢ ∑ x ∈ s, (c x * form S (u x) f - uE * ∫ (a : Config 6), c x * (u x a * f a)) = …
  exact sum_congr rfl fun _ _ => by rw [integral_const_mul]; /-> x✝¹ : ι;  x✝ : x✝¹ ∈ s  ⊢ c x✝¹ * form S (u x✝¹) f - uE * (c x✝¹ * ∫ (a : Config 6), u x✝¹ a * f a) = c x✝¹ * (form S (u x✝¹) f - uE * ∫ (x : Config 6), u x✝¹ x * f x) -/ ring
lemma Pauli_tw (g e) {f} (h : Pauli 3 f) : Pauli 3 (tw g e f) := by
  intro i j a b x
  --> i j : Fin 6;  a : i ≠ j;  b : ↑i < 3 ↔ ↑j < 3;  x : Fin 6 → Space
  --> ⊢ tw g e f (x ∘ ⇑(Equiv.swap i j)) = -tw g e f x
  have : ∀ i j : Fin 6, (i.val < 3 ↔ j.val < 3) → (((fl g).symm i).val < 3 ↔ ((fl g).symm j).val < 3) ∧ ∀ k, Equiv.swap i j (fl g k) = fl g (Equiv.swap ((fl g).symm i) ((fl g).symm j) k) := by
    unfold fl; /-> ⊢ ∀ (i j : Fin 6), (↑i < 3 ↔ ↑j < 3) → (↑((Equiv.symm (if g = 0 then 1 else Equiv.addRight 3)) i) < 3 ↔ ↑((Equiv.symm (if g = 0 then 1 else Equiv.addRight 3)) j) < 3) ∧ ∀ (k : Fin 6), (Equiv.swap i j) ((if g = 0 then 1 else Equiv.addRight 3) k) = (if g = 0 then 1 else Equiv.addRight 3) ((Equiv.swap ((Equiv.symm (if g = 0 then 1 else Equiv.addRight 3)) i) ((Equiv.symm (if g = 0 then 1 else Equiv.addRight 3)) j)) k) -/ split_ifs <;> decide +kernel
  refine Eq.trans (congrArg f ?_) (h _ _ ((fl g).symm.injective.ne a) (this i j b).1 _)
  --> ⊢ usg e • (x ∘ ⇑(Equiv.swap i j)) ∘ ⇑(fl g) = (usg e • x ∘ ⇑(fl g)) ∘ ⇑(Equiv.swap ((Equiv.symm (fl g)) i) ((Equiv.symm (fl g)) j))
  funext k; /-> k : Fin 6  ⊢ (usg e • (x ∘ ⇑(Equiv.swap i j)) ∘ ⇑(fl g)) k = ((usg e • x ∘ ⇑(fl g)) ∘ …) k -/ simp [(this i j b).2]
def pj (f : Config 6 → ℝ) (x : Config 6) := ∑ q ∈ range 2 ×ˢ range 2, 1 * tw q.1 q.2 f x
lemma tw_pj (g e f) : tw g e (pj f) = pj f := by
  have a (x : Config 6) : (x ∘ Equiv.addRight 3) ∘ Equiv.addRight 3 = x := by funext i; /-> i : Fin 6  ⊢ ((x ∘ ⇑(Equiv.addRight 3)) ∘ ⇑(Equiv.addRight 3)) i = x i -/ fin_cases i <;> rfl
  have b (x : Config 6) (σ : Fin 6 → Fin 6) : (-x) ∘ σ = -(x ∘ σ) := rfl
  funext x; /-> x : Config 6  ⊢ tw g e (pj f) x = pj f x -/ by_cases hg : g = 0 <;> by_cases he : e = 0 <;> simp [pj, tw, sum_product, sum_range_succ, fl, usg, hg, he, a, b, -Equiv.coe_addRight] <;> ring
lemma tw_anti {g} (hg : g < 2) (e f) : tw g e (antisym 3 f) = antisym 3 (tw g e f) := by
  funext x
  --> x : Config 6  ⊢ tw g e (antisym 3 f) x = antisym 3 (tw g e f) x
  change antisym 3 f _ = ∑ p ∈ range (qm_perms 6 3), _
  --> ⊢ antisym 3 f (usg e • x ∘ ⇑(fl g)) = ∑ p ∈ range (qm_perms 6 3), qm_perm_sign 6 3 p * tw g e f (x ∘ ⇑(Equiv.symm (spinPerm 6 3 p)))
  interval_cases g
  --> hg : 0 < 2
  --> ⊢ antisym 3 f (usg e • x ∘ ⇑(fl 0)) = ∑ p ∈ range (qm_perms 6 3), qm_perm_sign 6 3 p * tw 0 e f …
  · rfl
  --> hg : 1 < 2
  --> ⊢ antisym 3 f (usg e • x ∘ ⇑(fl 1)) = ∑ p ∈ range (qm_perms 6 3), qm_perm_sign 6 3 p * tw 1 e f …
  have n : qm_perms 6 3 = 36 := by simp [qm_perms, qm_choices]
  rw [antisym, n]
  --> ⊢ ∑ p ∈ range 36, qm_perm_sign 6 3 p * f ((usg e • x ∘ ⇑(fl 1)) ∘ ⇑(Equiv.symm (spinPerm 6 3 p))) = ∑ p ∈ range 36, …
  refine sum_nbij' (fun p => p % 6 * 6 + p / 6) (fun p => p % 6 * 6 + p / 6) (by decide) (by decide) (by decide) (by decide) fun p hp => ?_
  --> p : ℕ;  hp : p ∈ range 36
  --> ⊢ … = qm_perm_sign 6 3 (p % 6 * 6 + p / 6) * tw 1 e f (x ∘ ⇑(Equiv.symm (spinPerm 6 3 (p % 6 * 6 + p / 6))))
  have k : qm_perm_sign 6 3 p = qm_perm_sign 6 3 (p % 6 * 6 + p / 6) ∧ ∀ i < 6, qm_perm 6 3 (p % 6 * 6 + p / 6) ((i+3)%6) = (qm_perm 6 3 p i + 3) % 6 := by
    rw [mem_range] at hp
    --> hp : p < 36
    constructor
    --> ⊢ qm_perm_sign 6 3 p = qm_perm_sign 6 3 (p % 6 * 6 + p / 6)
    · interval_cases p <;> simp [qm_perm_sign, qm_choices]
    --> ⊢ ∀ i < 6, qm_perm 6 3 (p % 6 * 6 + p / 6) ((i + 3) % 6) = (qm_perm 6 3 p i + 3) % 6
    · revert p; /-> ⊢ ∀ p < 36, ∀ i < 6, qm_perm 6 3 (p % 6 * 6 + p / 6) ((i + 3) % 6) = (qm_perm 6 3 p i + 3) % 6 -/ decide +kernel
  rw [k.1]; refine congrArg (_ * f ·) (funext fun i => congrArg (usg e • x ·) ?_)
  --> i : Fin 6
  --> ⊢ (fl 1) ((Equiv.symm (spinPerm 6 3 p)) i) = (Equiv.symm (spinPerm 6 3 (p % 6 * 6 + p / 6))) ((fl 1) i)
  obtain ⟨j, rfl⟩ := (spinPerm 6 3 p).surjective i
  --> j : Fin 6
  --> ⊢ (fl 1) ((Equiv.symm (spinPerm 6 3 p)) ((spinPerm 6 3 p) j)) = … ((fl 1) ((spinPerm 6 3 p) j))
  rw [Equiv.symm_apply_apply, Equiv.eq_symm_apply]; ext
  --> ⊢ ↑((spinPerm 6 3 (p % 6 * 6 + p / 6)) ((fl 1) j)) = ↑((fl 1) ((spinPerm 6 3 p) j))
  have v : ∀ i : Fin 6, (fl 1 i).val = (i.val+3)%6 := by decide
  simp only [spinPerm_val, v, k.2 j j.2]
lemma upper (H : Upper.Facts) : S.groundEnergy < uE := by
  have T0 {a} (h : a < uN) : Trial (ug a) := trial_gauss (upd H h) _
  have T1 {a g} (h : a < uN) (hg : g < 2) (e) : Trial (tw g e (ug a)) := by rw [(tw_ug H h hg e).2]; /-> ⊢ Trial (gauss (square 6 fun i j => uA a (uq g i) (uq g j)) (points 6 (zt fun i => usg e * us a (uq g i)))) -/ exact trial_gauss (tw_ug H h hg e).1 _
  have T2 {a} (h : a < uN) (q) (hq : q ∈ range 2 ×ˢ range 2) : Trial (tw q.1 q.2 (antisym 3 (ug a))) := by
    have := mem_range.1 (mem_product.1 hq).1
    --> this : q.1 < 2
    rw [tw_anti this]; /-> ⊢ Trial (antisym 3 (tw q.1 q.2 (ug a))) -/ exact trial_antisym _ (T1 h this _)
  have T3 {a} (h : a < uN) : Trial (pj (antisym 3 (ug a))) := Trial.sum _ fun q hq => (T2 h q hq).const_mul _
  have n : qm_perms 6 3 = 36 := by simp [qm_perms, qm_choices]
  have E {a b} (ha : a < uN) (h : b ≤ a) : uc a * uc b * FF (pj (antisym 3 (ug a))) (pj (antisym 3 (ug b))) ≤ 144 * uH a b := by
    have hb := h.trans_lt ha
    --> hb : b < uN
    refine (congrArg (uc a * uc b * ·) (FF_sum _ _ _ (T2 ha) (T3 hb))).trans_le ?_
    --> ⊢ uc a * uc b * ∑ i ∈ range 2 ×ˢ range 2, 1 * FF (tw i.1 i.2 (antisym 3 (ug a))) (pj (antisym 3 (ug b))) ≤ 144 * uH a b
    have u (g e f h) : FF (tw g e f) (pj h) = FF f (pj h) := by rw [← FF_tw g e f, tw_pj]
    have v {f g} (hf : Trial f) (hg : Trial g) : FF (antisym 3 g) (antisym 3 f) = 36 * ∑ p ∈ range 36, qm_perm_sign 6 3 p * FF f fun x => g (x ∘ (spinPerm 6 3 p).symm) := by
      rw [FF_comm, FF, form_antisym SR.weight (fun _ _ => rfl) (fun _ => molecule_potential_comp _ _) hf hg, integral_antisym hf.memLp hg.memLp, n]
      --> ⊢ (↑36 * ∑ p ∈ range 36, qm_perm_sign 6 3 p * form S f …) - uE * (↑36 * ∑ p ∈ range 36, qm_perm_sign 6 3 p * ∫ (x : Config 6), f x * g (x ∘ ⇑(Equiv.symm (spinPerm 6 3 p)))) = 36 * ∑ p ∈ range 36, qm_perm_sign 6 3 p * FF f fun x => g (x ∘ ⇑(Equiv.symm (spinPerm 6 3 p)))
      simp only [FF, mul_sum, ← sum_sub_distrib]; /-> ⊢ ∑ x ∈ range 36, (↑36 * (qm_perm_sign 6 3 x * form S f fun x_1 => g (x_1 ∘ ⇑(Equiv.symm (spinPerm 6 3 x)))) - uE * (↑36 * (qm_perm_sign 6 3 x * ∫ (x_1 : Config 6), f x_1 * g (x_1 ∘ ⇑(Equiv.symm (spinPerm 6 3 x)))))) = ∑ i ∈ range 36, 36 * (qm_perm_sign 6 3 i * ((form S f fun x => g (x ∘ ⇑(Equiv.symm (spinPerm 6 3 i)))) - uE * ∫ (x : Config 6), f x * g (x ∘ ⇑(Equiv.symm (spinPerm 6 3 i))))) -/ exact sum_congr rfl fun _ _ => by push_cast; /-> x✝ : x✝¹ ∈ range 36  ⊢ 36 * (qm_perm_sign 6 3 x✝¹ * form S f fun x => g (x ∘ ⇑(Equiv.symm (spinPerm 6 3 x✝¹)))) - uE * (36 * (qm_perm_sign 6 3 x✝¹ * ∫ (x : Config 6), f x * g (x ∘ ⇑(Equiv.symm (spinPerm 6 3 x✝¹))))) = 36 * (qm_perm_sign 6 3 x✝¹ * ((form S f fun x => g (x ∘ ⇑(Equiv.symm (spinPerm 6 3 x✝¹)))) - uE * ∫ (x : Config 6), f x * g (x ∘ ⇑(Equiv.symm (spinPerm 6 3 x✝¹))))) -/ ring
    simp only [u, sum_const]; rw [FF_comm]; unfold pj
    --> ⊢ uc a * uc b * #(range 2 ×ˢ range 2) • (1 * FF (fun x => ∑ q ∈ range 2 ×ˢ range 2, 1 * tw q.1 q.2 (antisym 3 (ug b)) x) (antisym 3 (ug a))) ≤ 144 * uH a b
    rw [FF_sum _ _ _ (T2 hb) (trial_antisym _ (T0 ha)), uH, if_pos h, sum_product]
    --> ⊢ uc a * uc b * #(range 2 ×ˢ range 2) • (1 * ∑ x ∈ range 2, ∑ y ∈ range 2, 1 * FF (tw (x, y).1 (x, y).2 (antisym 3 (ug b))) (antisym 3 (ug a))) ≤ 144 * ∑ g ∈ range 2, ∑ p ∈ range 36, uel a b g p (uc a * uc b * qm_perm_sign 6 3 p)
    simp only [one_mul, mul_sum, smul_sum]; refine sum_le_sum fun g hg => ?_
    --> g : ℕ;  hg : g ∈ range 2
    --> ⊢ ∑ i ∈ range 2, uc a * uc b * #(range 2 ×ˢ range 2) • FF (tw g i (antisym 3 (ug b))) (antisym 3 (ug a)) ≤ ∑ i ∈ range 36, 144 * uel a b g i (uc a * uc b * qm_perm_sign 6 3 i)
    rw [mem_range] at hg
    --> hg : g < 2
    simp only [tw_anti hg, v (T0 ha) (T1 hb hg _), mul_sum, smul_sum]; rw [sum_comm]
    --> ⊢ ∑ y ∈ range 36, ∑ x ∈ range 2, uc a * uc b * #(range 2 ×ˢ range 2) • (36 * (qm_perm_sign 6 3 y * FF (ug a) fun x_1 => tw g x (ug b) (x_1 ∘ ⇑(Equiv.symm (spinPerm 6 3 y))))) ≤ …
    refine sum_le_sum fun p _ => le_of_eq_of_le ?_ (mul_le_mul_of_nonneg_left (uel_eq H ha hb hg p _) (by norm_num))
    --> p : ℕ;  x✝ : p ∈ range 36
    --> ⊢ ∑ x ∈ range 2, uc a * uc b * #(range 2 ×ˢ range 2) • (36 * (qm_perm_sign 6 3 p * FF (ug a) fun x_1 => tw g x (ug b) (x_1 ∘ ⇑(Equiv.symm (spinPerm 6 3 p))))) = 144 * ∑ e ∈ range 2, uc a * uc b * qm_perm_sign 6 3 p * FF (ug a) fun x => tw g e (ug b) (x ∘ ⇑(Equiv.symm (spinPerm 6 3 p)))
    rw [mul_sum]; /-> ⊢ … = ∑ i ∈ range 2, 144 * (uc a * uc b * qm_perm_sign 6 3 p * FF (ug a) fun x => tw g i (ug b) …) -/ exact sum_congr rfl fun _ _ => by simp; /-> x✝ : x✝¹ ∈ range 2  ⊢ uc a * uc b * (4 * (36 * (qm_perm_sign 6 3 p * FF (ug a) fun x => tw g x✝¹ (ug b) …))) = 144 * (uc a * uc b * qm_perm_sign 6 3 p * FF (ug a) fun x => tw g x✝¹ (ug b) (x ∘ ⇑(Equiv.symm (spinPerm 6 3 p)))) -/ ring
  have T4 : Trial fun x => ∑ a ∈ range uN, uc a * pj (antisym 3 (ug a)) x := Trial.sum _ fun a h => (T3 (mem_range.1 h)).const_mul _
  refine SR.groundEnergy_lt ((smoothable_pauli 3).admits T4 fun i j a b x => ?_) ?_
  --> i j : Fin 6;  a : i ≠ j;  b : ↑i < 3 ↔ ↑j < 3;  x : Fin 6 → Space
  --> ⊢ ∑ a ∈ range uN, uc a * pj (antisym 3 (ug a)) (x ∘ ⇑(Equiv.swap i j)) = -∑ a ∈ range uN, uc a * pj (antisym 3 (ug a)) x
  · simp only [pj, Pauli_tw _ _ (pauli_antisym 3 _) i j a b, mul_neg, sum_neg_distrib]
  --> ⊢ (S.energy fun x => ∑ a ∈ range uN, uc a * pj (antisym 3 (ug a)) x) < uE * ∫ (x : Config 6), (∑ a ∈ range uN, uc a * pj (antisym 3 (ug a)) x) ^ 2
  rw [← form_self, ← sub_neg]; simp only [sq]
  --> ⊢ (form S (fun x => …) fun x => ∑ a ∈ range uN, uc a * pj (antisym 3 (ug a)) x) - uE * ∫ (x : Config 6), … * ∑ a ∈ range uN, uc a * pj (antisym 3 (ug a)) x < 0
  refine lt_of_le_of_lt ((FF_sum _ _ _ (fun a h => T3 (mem_range.1 h)) T4).trans_le ?_) (mul_neg_of_pos_of_neg (a := 144) (by norm_num) H.2.1)
  --> ⊢ (∑ i ∈ range uN, uc i * FF (pj (antisym 3 (ug i))) …) ≤ 144 * ∑ a ∈ range uN, ∑ b ∈ range uN, uH (max a b) (min a b)
  rw [mul_sum]; refine sum_le_sum fun a ha => ?_
  --> a : ℕ;  ha : a ∈ range uN  ⊢ (uc a * FF (pj (antisym 3 (ug a))) …) ≤ 144 * …
  rw [mem_range] at ha
  --> ha : a < uN
  rw [FF_comm, FF_sum _ _ _ (fun a h => T3 (mem_range.1 h)) (T3 ha), mul_sum, mul_sum]; refine sum_le_sum fun b hb => ?_
  --> b : ℕ;  hb : b ∈ range uN
  --> ⊢ uc a * (uc b * FF (pj (antisym 3 (ug b))) (pj (antisym 3 (ug a)))) ≤ 144 * uH (max a b) (min a b)
  rcases le_total a b with c | c
  --> c : a ≤ b
  · rw [max_eq_right c, min_eq_left c]; /-> ⊢ uc a * (uc b * FF (pj (antisym 3 (ug b))) (pj (antisym 3 (ug a)))) ≤ 144 * uH b a -/ linarith [E (mem_range.1 hb) c]
  --> c : b ≤ a
  · rw [FF_comm, max_eq_left c, min_eq_right c]; /-> ⊢ uc a * (uc b * FF (pj (antisym 3 (ug a))) (pj (antisym 3 (ug b)))) ≤ 144 * uH a b -/ linarith [E ha c]
end B
end
end

-- Module Low
section
open Finset Numerics QM
set_option maxHeartbeats 300000
noncomputable section
namespace B
lemma probe_eq (x) : probe x = ∑ i, Pot 4 (x i) := by simp [probe, Pot, pn, pc, pa, pz, G, ax, cz]
lemma probe_b (x) : |probe x| ≤ 6 := by
  rw [probe, abs_of_nonneg (by positivity)]
  --> ⊢ ∑ i, Real.exp (-0.1 * ‖x i - !₂[0, 0, -2.507]‖ ^ 2) ≤ 6
  exact (sum_le_sum (g := fun _ => 1) fun i _ => Real.exp_le_one_iff.2 (by nlinarith [sq_nonneg ‖x i - !₂[0,0,-2.507]‖])).trans (by simp)
@[fun_prop] lemma probe_slow : Slow probe := .of_bounded (by unfold probe; fun_prop) 6 probe_b
lemma pot_le (C : Cell.Facts) (z) (x : Config 6) : ∑ i, V1 z (x i) + ∑ i, ∑ j ∈ Iio i, Wp ‖x i - x j‖ + (elow z + w0 z) ≤ S.potential x + tt z * probe x := by
  have K : PosKernel fun x y : Space => gs 0 ‖x - y‖ := PosKernel.sum fun k hk => (posKernel_gaussian (ga_nn 0 k)).const_mul (C.2.1 k (mem_range.1 hk))
  have := K.onsager x (range 3) chg fun a => ax (cz a)
  --> this : ∑ i, (∑ a ∈ range 3, chg a * gs 0 ‖x i - ax (cz a)‖ - gs 0 ‖x i - x i‖ / 2) - (∑ a ∈ range 3, ∑ b ∈ range 3, chg a * gs 0 ‖ax (cz a) - ax (cz b)‖ * chg b) / 2 ≤ ∑ i, ∑ j < i, gs 0 ‖x i - x j‖
  have g0 : gs 0 0 = ∑ k ∈ range (gn 0), gc 0 k := by simp [gs]
  have n (a b) : gs 0 ‖ax a - ax b‖ = ∑ k ∈ range (gn 0), gc 0 k * Real.exp (-ga 0 k * |a-b|^2) := by rw [ax, ax, nsq, gs]
  have c (y : Space) : (nuclei.map fun n => n.1 / ‖y - n.2‖).sum = ∑ a ∈ range 3, chg a * (1 / ‖y - ax (cz a)‖) := by
    simp [nuclei, sum_range_succ, chg, ax, cz]; /-> ⊢ ‖y - !₂[0, 0, -2.507]‖⁻¹ + (4 / ‖y - !₂[0, 0, 0]‖ + ‖y - !₂[0, 0, 2.507]‖⁻¹) = ‖y - !₂[0, 0, -2.507]‖⁻¹ + 4 * ‖y - !₂[0, 0, 0]‖⁻¹ + ‖y - !₂[0, 0, 2.507]‖⁻¹ -/ ring
  have s : ∑ i : Fin 6, ∑ j ∈ Iio i, shift = 15 * shift := by simp [Fin.sum_univ_succ]; /-> ⊢ shift + ((1 + 1) * shift + ((1 + 1 + 1) * shift + ((1 + 1 + 1 + 1) * shift + (1 + 1 + 1 + 1 + 1) * shift))) = 15 * shift -/ ring
  have k (c : ℝ) : ∑ i : Fin 6, c = 6 * c := by simp
  simp only [sub_self, norm_zero, g0, n, sum_sub_distrib, k] at this
  --> this : ∑ x_1, ∑ a ∈ range 3, chg a * gs 0 ‖x x_1 - ax (cz a)‖ - 6 * ((∑ k ∈ range (gn 0), gc 0 k) / 2) - (∑ x ∈ range 3, ∑ x_1 ∈ range 3, (chg x * ∑ k ∈ range (gn 0), gc 0 k * Real.exp (-ga 0 k * |cz x - cz x_1| ^ 2)) * chg x_1) / 2 ≤ ∑ i, ∑ j < i, gs 0 ‖x i - x j‖
  simp only [molecule, coulomb, nrep, c, probe_eq, V1, Wp, Kc, elow, mul_sub, sum_add_distrib, sum_sub_distrib, s, k, ← mul_sum]
  linarith
lemma low (C : Cell.Facts) (R : Rad.Facts) (O : One.Facts) (T : Two.Facts) (B : Baz.Facts) (H : Sos.Facts) :
    ∃ ℓ : (Config 6 → ℝ) → ℝ, (∀ (a b : ℝ) φ ψ, Rapid φ → Rapid ψ → ℓ (fun x => a * φ x + b * ψ x) = a * ℓ φ + b * ℓ ψ) ∧
    ∀ ψ, S.IsState ψ → ℓ ψ ^ 2 ≤ 1 ∧ ∀ z < 3, elow z ≤ S.energy ψ + tt z * mean probe ψ + lam z * ℓ ψ ^ 2 := by
  obtain ⟨ℓ, lin, h⟩ := modes (fun p => (orb_trial p).rapid) (orb_gram O)
  --> ℓ : (Config 6 → ℝ) → ℝ
  --> lin : ∀ (a b : ℝ) (φ ψ : Config 6 → ℝ), Rapid φ → Rapid ψ → (ℓ fun x => a * φ x + b * ψ x) = a * ℓ φ + b * ℓ ψ
  --> h : ∀ (ψ : (Fin 6 → Space) → ℝ), Pauli 3 ψ → Rapid ψ → ∫ (x : Fin 6 → Space), ψ x ^ 2 = 1 → ∃ m, pen m ≤ ℓ ψ ^ 2 ∧ ℓ ψ ^ 2 ≤ 1 ∧ (∀ p < NM, ∀ q < NM, ga1 m p q = ∑ s ∈ range 2, spinRdm₁ 3 ψ s (orb p) (orb q)) ∧ ∀ p < NM, ∀ q < NM, ∀ r < NM, ∀ s < NM, Ga m p q r s = ∑ a ∈ range 2, ∑ b ∈ range 2, spinRdm₂ 3 ψ a b (orb p) (orb q) (orb r) (orb s)
  refine ⟨ℓ, lin, fun ψ ⟨s, c, P, n⟩ => ?_⟩
  --> ψ : (Fin 6 → Space) → ℝ;  x✝ : S.IsState ψ;  s : ContDiff ℝ (↑⊤) ψ;  c : HasCompactSupport ψ
  --> P : S.Allowed ψ;  n : ∫ (x : Fin 6 → Space), ψ x ^ 2 = 1
  have hψ : Test ψ := ⟨s, c⟩
  obtain ⟨m, p, l, g1, g2⟩ := h ψ P hψ.trial.rapid n
  --> m : MM;  p : pen m ≤ ℓ ψ ^ 2;  l : ℓ ψ ^ 2 ≤ 1
  --> g1 : ∀ p < NM, ∀ q < NM, ga1 m p q = ∑ s ∈ range 2, spinRdm₁ 3 ψ s (orb p) (orb q)
  --> g2 : ∀ p < NM, ∀ q < NM, ∀ r < NM, ∀ s < NM, Ga m p q r s = ∑ a ∈ range 2, ∑ b ∈ range 2, spinRdm₂ 3 ψ a b (orb p) (orb q) (orb r) (orb s)
  refine ⟨l, fun z hz => ?_⟩
  --> z : ℕ;  hz : z < 3
  have a := sos1 T H hz m; have b := sos2 H B hz m
  --> a : (S4 fun p q r s => WW z p q r s * Ga m p q r s) - w0 z ≤ (S2 fun p q => hd z p q * ga1 m p q) + lam z * pen m
  --> b : 0 ≤ LY z (Ga m) / 2 + S4 fun p q r s => WW z p q r s * Ga m p q r s
  have c : LY z (Ga m) ≤ _ := le_of_eq_of_le (sum_congr rfl fun b hb => sum_congr rfl fun t ht => sum_congr rfl fun u hu => by
    --> b : ℕ × ℕ;  hb : b ∈ range 8 ×ˢ range 2;  t : ℕ;  ht : t ∈ range (bn b.1);  u : ℕ
    --> hu : u ∈ range (bn b.1)
    --> ⊢ YY z b.1 b.2 t u * K4 (Ga m) b.1 b.2 t u = YY z b.1 b.2 t u * K4 (fun p q r s => ∑ a ∈ range 2, ∑ b ∈ range 2, spinRdm₂ 3 ψ a b (orb p) (orb q) (orb r) (orb s)) b.1 b.2 t u
    have k := B.1 _ (mem_range.1 (mem_product.1 hb).1)
    --> k : ∀ t < bn b.1, bP b.1 t < NM ∧ bQ b.1 t < NM ∧ bk (bP b.1 t) (bQ b.1 t) = b.1
    obtain ⟨p, q, -⟩ := k t (mem_range.1 ht); obtain ⟨r, s, -⟩ := k u (mem_range.1 hu)
    --> p : bP b.1 t < NM;  q : bQ b.1 t < NM;  r : bP b.1 u < NM;  s : bQ b.1 u < NM
    simp only [K4, g2, p, q, r, s]) (baz6 C T B hz hψ)
  --> c : LY z (Ga m) ≤ 2 * ∑ i, ∑ j < i, ∫ (x : Config 6), Wp ‖x i - x j‖ * ψ x ^ 2
  have d (s) := lift_spin (up := 3) (e := 0) (t := range NM) (M := fun a b => -hd z a b) s (by omega) hψ (V1_w z) (fun a _ => (orb_trial a).rapid) fun u hu => by
    --> s : ℕ;  u : Space → ℝ;  hu : Test u
    --> ⊢ 0 * ∫ (y : Space), u y ^ 2 ≤ form₁ (V1 z) u u + ∑ a ∈ range NM, ∑ b ∈ range NM, -hd z a b * ((∫ (y : Space), orb a y * u y) * ∫ (y : Space), orb b y * u y)
    have := one C R O hz hu
    --> this : (quad NM (hd z) fun i => ∫ (x : Space), orb i x * u x) ≤ form₁ (V1 z) u u
    simp only [quad, mul_comm _ (hd _ _ _), mul_assoc] at this
    --> this : ∑ x ∈ range NM, ∑ x_1 ∈ range NM, hd z x x_1 * ((∫ (x_2 : Space), orb x x_2 * u x_2) * ∫ (x : Space), orb x_1 x * u x) ≤ form₁ (V1 z) u u
    simp only [neg_mul, sum_neg_distrib]; /-> ⊢ 0 * ∫ (y : Space), u y ^ 2 ≤ form₁ (V1 z) u u + -∑ x ∈ range NM, ∑ x_1 ∈ range NM, hd z x x_1 * ((∫ (y : Space), orb x y * u y) * ∫ (y : Space), orb x_1 y * u y) -/ linarith
  --> d : ∀ (s : ℕ), (↑(spinCount 6 3 s) * 0 * ∫ (x : Config 6), ψ x ^ 2) - ∑ a ∈ range NM, ∑ b ∈ range NM, -hd z a b * spinRdm₁ 3 ψ s (orb a) (orb b) ≤ ∑ i with spin 3 i = s, ((∫ (x : Config 6), gradSqOf i ψ x) / 2 + ∫ (x : Config 6), V1 z (x i) * ψ x ^ 2)
  have d := add_spins (d 0) (d 1)
  --> d : (↑(spinCount 6 3 0) * 0 * ∫ (x : Config 6), ψ x ^ 2) - ∑ a ∈ range NM, ∑ b ∈ range NM, -hd z a b * spinRdm₁ 3 ψ 0 (orb a) (orb b) + ((↑(spinCount 6 3 1) * 0 * ∫ (x : Config 6), ψ x ^ 2) - ∑ a ∈ range NM, ∑ b ∈ range NM, -hd z a b * spinRdm₁ 3 ψ 1 (orb a) (orb b)) ≤ ∑ i, …
  rw [S2c fun p hp q hq => by rw [g1 p hp q hq]] at a
  --> a : … ≤ (S2 fun p q => hd z p q * ∑ s ∈ range 2, spinRdm₁ 3 ψ s (orb p) (orb q)) + lam z * pen m
  simp only [s2, mul_add, S2, sum_add_distrib] at a
  --> a : … ≤ ∑ x ∈ range NM, ∑ x_1 ∈ range NM, hd z x x_1 * spinRdm₁ 3 ψ 0 (orb x) (orb x_1) + ∑ x ∈ range NM, ∑ x_1 ∈ range NM, hd z x x_1 * spinRdm₁ 3 ψ 1 (orb x) (orb x_1) + lam z * pen m
  simp only [neg_mul, sum_neg_distrib, sum_add_distrib, mul_zero, zero_mul] at d
  --> d : 0 - -∑ x ∈ range NM, ∑ x_1 ∈ range NM, hd z x x_1 * spinRdm₁ 3 ψ 0 (orb x) (orb x_1) + (0 - -∑ x ∈ range NM, ∑ x_1 ∈ range NM, hd z x x_1 * spinRdm₁ 3 ψ 1 (orb x) (orb x_1)) ≤ ∑ x, (∫ (x_1 : Config 6), gradSqOf x ψ x_1) / 2 + ∑ x, ∫ (x_1 : Config 6), V1 z (x_1 x) * ψ x_1 ^ 2
  have W := SR.weight
  --> W : Weight S.potential
  have I1 (i) : Integrable fun x => V1 z (x i) * ψ x ^ 2 := by have := V1_w z; /-> this : Weight (V1 z) -/ fun_prop
  have I2 (i j) : Integrable fun x => Wp ‖x i - x j‖ * ψ x ^ 2 := ((Wp_w i j).mul_rapid (by fun_prop)).integrable
  have J1 := integrable_finsetSum univ fun i _ => I1 i
  --> J1 : Integrable (fun a => ∑ i, V1 z (a i) * ψ a ^ 2) volume
  have J (i) := integrable_finsetSum (Iio i) fun j _ => I2 i j
  --> J : ∀ (i : Fin 6), Integrable (fun a => ∑ i_1 < i, Wp ‖a i - a i_1‖ * ψ a ^ 2) volume
  have J2 := integrable_finsetSum univ fun i _ => J i
  --> J2 : Integrable (fun a => ∑ i, ∑ i_1 < i, Wp ‖a i - a i_1‖ * ψ a ^ 2) volume
  have J3 : Integrable fun x => (elow z + w0 z) * ψ x ^ 2 := by fun_prop
  have e := integral_mono (g := fun x => S.potential x * ψ x ^ 2 + tt z * (probe x * ψ x ^ 2)) ((J1.fun_add J2).fun_add J3) (by fun_prop) fun x => by
    --> x : Fin 6 → Space
    --> ⊢ ∑ i, V1 z (x i) * ψ x ^ 2 + ∑ i, ∑ i_1 < i, Wp ‖x i - x i_1‖ * ψ x ^ 2 + (elow z + w0 z) * ψ x ^ 2 ≤ (fun x => S.potential x * ψ x ^ 2 + tt z * (probe x * ψ x ^ 2)) x
    simp only [← sum_mul]; /-> ⊢ (∑ i, V1 z (x i)) * ψ x ^ 2 + (∑ i, ∑ i_1 < i, Wp ‖x i - x i_1‖) * ψ x ^ 2 + (elow z + w0 z) * ψ x ^ 2 ≤ … -/ linarith [mul_le_mul_of_nonneg_right (pot_le C z x) (sq_nonneg (ψ x))]
  --> e : ∫ (x : Fin 6 → Space), ∑ i, V1 z (x i) * ψ x ^ 2 + ∑ i, ∑ i_1 < i, Wp ‖x i - x i_1‖ * ψ x ^ 2 + (elow z + w0 z) * ψ x ^ 2 ≤ ∫ (x : Fin 6 → Space), S.potential x * ψ x ^ 2 + tt z * (probe x * ψ x ^ 2)
  rw [integral_add (J1.fun_add J2) J3, integral_add J1 J2, integral_add (by fun_prop) (by fun_prop), integral_const_mul, integral_const_mul, n, integral_finsetSum _ fun i _ => I1 i, integral_finsetSum _ fun i _ => J i] at e
  --> e : ((∑ i, ∫ (a : Fin 6 → Space), V1 z (a i) * ψ a ^ 2) + ∑ i, ∫ (a : Fin 6 → Space), ∑ i_1 < i, Wp ‖a i - a i_1‖ * ψ a ^ 2) + (elow z + w0 z) * 1 ≤ (∫ (a : Fin 6 → Space), S.potential a * ψ a ^ 2) + tt z * ∫ (a : Fin 6 → Space), probe a * ψ a ^ 2
  simp only [integral_finsetSum _ fun j _ => I2 _ j] at e
  --> e : (… + ∑ x, ∑ i < x, ∫ (a : Fin 6 → Space), Wp ‖a x - a i‖ * ψ a ^ 2) + (elow z + w0 z) * 1 ≤ …
  rw [energy_eq W hψ.trial, mean]; simp only [show ∀ i, S.mass i = 1 from fun _ => rfl, mul_one]
  --> ⊢ elow z ≤ ((∑ x, (∫ (x_1 : Config 6), gradSqOf x ψ x_1) / 2 + ∫ (x : Fin 6 → Space), S.potential x * ψ x ^ 2) + tt z * ∫ (x : Fin 6 → Space), probe x * ψ x ^ 2) + lam z * ℓ ψ ^ 2
  linarith [mul_le_mul_of_nonneg_left p (H.1.2 z hz).2]
end B
end
end

-- Module Resp
section
open QM Filter Topology
noncomputable section
namespace B
theorem resp {S : Particles 6} (SR : Regular S) {V : Config 6 → ℝ} (hV : Slow V) (bV : ∀ x, |V x| ≤ 6) (ℓ : (Config 6 → ℝ) → ℝ) (e t l : ℕ → ℝ) {X : ℝ} (hX : 0 ≤ X)
    (lin : ∀ (a b : ℝ) φ ψ, Rapid φ → Rapid ψ → ℓ (fun x => a * φ x + b * ψ x) = a * ℓ φ + b * ℓ ψ)
    (H : ∀ ψ, S.IsState ψ → ℓ ψ ^ 2 ≤ 1 ∧ ∀ z < 3, e z ≤ S.energy ψ + t z * mean V ψ + l z * ℓ ψ ^ 2)
    (alg : ∀ w u v y c s : ℝ, (∀ a b : ℝ, (a*c+b*s)^2 ≤ a^2+b^2) → (∀ z < 3, ∀ a b : ℝ, e z * (a^2+b^2) ≤ S.groundEnergy * (a^2+b^2) + w*b^2 + t z * (a^2*u+2*a*b*v+b^2*y) + l z * (a*c+b*s)^2) → v^2 ≤ X * w) :
    0 ≤ S.sumOverStates V 0 ∧ S.sumOverStates V 0 ≤ X := by
  have := SR.neBot
  --> this : (nearGround S).NeBot
  have st : ∀ᶠ ψ in nearGround S, S.IsState ψ := (nearGround_state (lt_add_one _)).mono fun _ h => h.1
  have T {ψ} (h : S.IsState ψ) : Test ψ := ⟨h.1, h.2.1⟩
  have bd {W : Config 6 → ℝ} (hW : ∀ x, |W x| ≤ 6) {φ ψ} (a : S.IsState φ) (b : S.IsState ψ) : |∫ x, W x * (φ x * ψ x)| ≤ 6 := by
    have := T a; have := T b
    --> this✝ : Test φ;  this : Test ψ
    refine (norm_integral_le_of_norm_le (f := fun x => W x * (φ x * ψ x)) (g := fun x => 3 * (φ x ^ 2 + ψ x ^ 2)) (by fun_prop) (.of_forall fun x => ?_)).trans ?_
    --> x : Config 6  ⊢ ‖W x * (φ x * ψ x)‖ ≤ 3 * (φ x ^ 2 + ψ x ^ 2)
    · rw [Real.norm_eq_abs, abs_mul]
      --> ⊢ |W x| * |φ x * ψ x| ≤ 3 * (φ x ^ 2 + ψ x ^ 2)
      have : |φ x * ψ x| ≤ (φ x ^ 2 + ψ x ^ 2) / 2 := abs_le.2 ⟨by linarith [sq_nonneg (φ x + ψ x)], by linarith [sq_nonneg (φ x - ψ x)]⟩
      linarith [mul_le_mul (hW x) this (abs_nonneg _) (by norm_num)]
    --> ⊢ ∫ (x : Config 6), 3 * (φ x ^ 2 + ψ x ^ 2) ≤ 6
    · rw [integral_const_mul, integral_add (by fun_prop) (by fun_prop), a.2.2.2, b.2.2.2]; /-> ⊢ 3 * (1 + 1) ≤ 6 -/ norm_num
  suffices k : ∀ φ, S.IsState φ → S.groundWeight φ = 0 → S.groundWeight (V * φ) / (S.energy φ - S.groundEnergy + 0) ∈ Set.Icc 0 X from
    ⟨Real.sSup_nonneg (by rintro _ ⟨φ, h, rfl⟩; exact (k φ h.1 h.2).1), Real.sSup_le (by rintro _ ⟨φ, h, rfl⟩; exact (k φ h.1 h.2).2) hX⟩
  --> ⊢ ∀ (φ : (Fin 6 → Space) → ℝ), S.IsState φ → S.groundWeight φ = 0 → S.groundWeight (V * φ) / (S.energy φ - S.groundEnergy + 0) ∈ Set.Icc 0 X
  intro φ hφ h0
  --> φ : (Fin 6 → Space) → ℝ;  hφ : S.IsState φ;  h0 : S.groundWeight φ = 0
  have tφ := T hφ
  --> tφ : Test φ
  rw [Particles.groundWeight, groundValue_eq_liminf] at h0
  --> h0 : liminf (fun ψ => (∫ (x : Fin 6 → Space), φ x * ψ x) ^ 2) (nearGround S) = 0
  have cl : MapClusterPt 0 (nearGround S) fun ψ => (∫ x, φ x * ψ x) ^ 2 := by
    rw [← h0]
    --> ⊢ MapClusterPt (liminf (fun ψ => …) (nearGround S)) (nearGround S) fun ψ => (∫ (x : Fin 6 → Space), φ x * ψ x) ^ 2
    refine MapClusterPt.liminf (isCoboundedUnder_ge_of_eventually_le _ (x := 36) (st.mono fun ψ h => ?_)) (isBoundedUnder_of ⟨0, fun _ => sq_nonneg _⟩)
    --> ψ : (Fin 6 → Space) → ℝ;  h : S.IsState ψ  ⊢ (∫ (x : Fin 6 → Space), φ x * ψ x) ^ 2 ≤ 36
    have := bd (W := fun _ => 1) (by simp) hφ h
    --> this : |∫ (x : Config 6), 1 * (φ x * ψ x)| ≤ 6
    simp only [one_mul, abs_le] at this; /-> this : -6 ≤ ∫ (x : Config 6), φ x * ψ x ∧ ∫ (x : Config 6), φ x * ψ x ≤ 6 -/ nlinarith
  obtain ⟨U, hU, o⟩ := mapClusterPt_iff_ultrafilter.1 cl
  --> U : Ultrafilter (Config 6 → ℝ);  hU : ↑U ≤ nearGround S
  --> o : Tendsto (fun ψ => (∫ (x : Fin 6 → Space), φ x * ψ x) ^ 2) (↑U) (𝓝 0)
  have o : Tendsto (fun ψ : Config 6 → ℝ => ∫ x, φ x * ψ x) U (𝓝 0) := by
    rw [tendsto_zero_iff_abs_tendsto_zero]; /-> ⊢ Tendsto (abs ∘ fun ψ => ∫ (x : Fin 6 → Space), φ x * ψ x) (↑U) (𝓝 0) -/ simpa [Real.sqrt_sq_eq_abs, Function.comp_def] using o.sqrt
  have sU := st.filter_mono hU
  --> sU : ∀ᶠ (x : Config 6 → ℝ) in ↑U, S.IsState x
  have lim (f : (Config 6 → ℝ) → ℝ) (h : ∀ ψ, S.IsState ψ → |f ψ| ≤ 6) : ∃ c, Tendsto f U (𝓝 c) := by
    obtain ⟨c, -, h⟩ := (isCompact_Icc (a := (-6:ℝ)) (b := 6)).ultrafilter_le_nhds' (U.map f) (sU.mono fun ψ a => abs_le.1 (h ψ a))
    --> c : ℝ;  h : ↑(Ultrafilter.map f U) ≤ 𝓝 c
    exact ⟨c, h⟩
  obtain ⟨u, hu⟩ := lim _ fun ψ h => bd bV h h
  --> u : ℝ;  hu : Tendsto (fun ψ => ∫ (x : Config 6), V x * (ψ x * ψ x)) (↑U) (𝓝 u)
  obtain ⟨v, hv⟩ := lim _ fun ψ h => bd bV hφ h
  --> v : ℝ;  hv : Tendsto (fun ψ => ∫ (x : Config 6), V x * (φ x * ψ x)) (↑U) (𝓝 v)
  obtain ⟨c, hc⟩ := lim ℓ fun ψ h => by linarith [(sq_le_one_iff_abs_le_one _).1 (H ψ h).1]
  --> c : ℝ;  hc : Tendsto ℓ (↑U) (𝓝 c)
  have hE := SR.tendsto_energy.mono_left hU
  --> hE : Tendsto S.energy (↑U) (𝓝 S.groundEnergy)
  have hF : Tendsto (form S φ) U (𝓝 0) := by
    simpa using ((SR.stationary (tφ.admits hφ.2.2.1)).mono_left hU).add (o.const_mul S.groundEnergy)
  have ex {ψ} (h : S.IsState ψ) (a b : ℝ) (n : a^2+2*a*b*(∫ x, φ x * ψ x)+b^2 = 1) : (a*ℓ ψ+b*ℓ φ)^2 ≤ 1 ∧ ∀ z < 3, e z ≤ (a^2*S.energy ψ+2*a*b*form S φ ψ+b^2*S.energy φ) + t z * (a^2*(∫ x, V x * (ψ x * ψ x))+2*a*b*(∫ x, V x * (φ x * ψ x))+b^2*∫ x, V x * (φ x * φ x)) + l z * (a*ℓ ψ+b*ℓ φ)^2 := by
    have tψ := T h
    --> tψ : Test ψ
    have sub := SR.sector.subspace
    --> sub : IsSubspace fun ψ => Test ψ ∧ S.Allowed ψ
    have m := sub.closed a ψ _ ⟨tψ, h.2.2.1⟩ (sub.closed b φ 0 ⟨tφ, hφ.2.2.1⟩ sub.zero)
    --> m : Test (a • ψ + (b • φ + 0)) ∧ S.Allowed (a • ψ + (b • φ + 0))
    rw [add_zero] at m
    --> m : Test (a • ψ + b • φ) ∧ S.Allowed (a • ψ + b • φ)
    have q {W : Config 6 → ℝ} (hW : Slow W) : ∫ x, W x * (a*ψ x+b*φ x)^2 = a^2*(∫ x, W x * (ψ x * ψ x))+2*a*b*(∫ x, W x * (φ x * ψ x))+b^2*∫ x, W x * (φ x * φ x) := by
      simp (disch := fun_prop) only [← integral_const_mul, ← integral_add]; /-> ⊢ … = ∫ (a_1 : Config 6), a ^ 2 * (W a_1 * (ψ a_1 * ψ a_1)) + 2 * a * b * (W a_1 * (φ a_1 * ψ a_1)) + b ^ 2 * (W a_1 * (φ a_1 * φ a_1)) -/ exact integral_congr_ae (.of_forall fun x => by ring)
    have k := H (fun x => a*ψ x+b*φ x) ⟨m.1.1, m.1.2, m.2, by simpa [← sq, h.2.2.2, hφ.2.2.2, n] using q (.const 1)⟩
    --> k : (ℓ fun x => a * ψ x + b * φ x) ^ 2 ≤ 1 ∧ ∀ z < 3, e z ≤ ((S.energy fun x => a * ψ x + b * φ x) + t z * mean V fun x => a * ψ x + b * φ x) + l z * (ℓ fun x => a * ψ x + b * φ x) ^ 2
    have f := form_sum_sum SR.weight .univ .univ ![a,b] ![a,b] (u := ![ψ,φ]) (w := ![ψ,φ]) (by simp [tψ.trial, tφ.trial]) (by simp [tψ.trial, tφ.trial])
    --> f : (form S (fun x => ∑ i, ![a, b] i * ![ψ, φ] i x) fun x => ∑ j, ![a, b] j * ![ψ, φ] j x) = ∑ i, ∑ j, ![a, b] i * form S (![ψ, φ] i) (![ψ, φ] j) * ![a, b] j
    simp [form_self, form_comm (φ := ψ) (ψ := φ)] at f
    --> f : (S.energy fun x => a * ψ x + b * φ x) = a * S.energy ψ * a + a * form S φ ψ * b + (b * form S φ ψ * a + b * S.energy φ * b)
    rw [lin _ _ _ _ tψ.trial.rapid tφ.trial.rapid, mean, q hV, f] at k
    --> k : (a * ℓ ψ + b * ℓ φ) ^ 2 ≤ 1 ∧ ∀ z < 3, e z ≤ a * S.energy ψ * a + a * form S φ ψ * b + (b * form S φ ψ * a + b * S.energy φ * b) + t z * (((a ^ 2 * ∫ (x : Config 6), V x * (ψ x * ψ x)) + 2 * a * b * ∫ (x : Config 6), V x * (φ x * ψ x)) + b ^ 2 * ∫ (x : Config 6), V x * (φ x * φ x)) + l z * (a * ℓ ψ + b * ℓ φ) ^ 2
    exact ⟨k.1, fun z hz => by linarith [k.2 z hz]⟩
  have key (a b : ℝ) : (a*c+b*ℓ φ)^2 ≤ a^2+b^2 ∧ ∀ z < 3, e z * (a^2+b^2) ≤ S.groundEnergy * (a^2+b^2) + (S.energy φ - S.groundEnergy)*b^2 + t z * (a^2*u+2*a*b*v+b^2*∫ x, V x * (φ x * φ x)) + l z * (a*c+b*ℓ φ)^2 := by
    by_cases z : a^2+b^2 = 0
    --> z : a ^ 2 + b ^ 2 = 0
    · obtain ⟨rfl, rfl⟩ : a = 0 ∧ b = 0 := by constructor <;> nlinarith
      --> ⊢ (0 * c + 0 * ℓ φ) ^ 2 ≤ 0 ^ 2 + 0 ^ 2 ∧ ∀ z < 3, e z * (0 ^ 2 + 0 ^ 2) ≤ S.groundEnergy * (0 ^ 2 + 0 ^ 2) + (S.energy φ - S.groundEnergy) * 0 ^ 2 + t z * (0 ^ 2 * u + 2 * 0 * 0 * v + 0 ^ 2 * ∫ (x : Config 6), V x * (φ x * φ x)) + l z * (0 * c + 0 * ℓ φ) ^ 2
      simp
    --> z : ¬a ^ 2 + b ^ 2 = 0
    have N := ((o.const_mul (2*a*b)).const_add (a^2)).add_const (b^2)
    --> N : Tendsto (fun x => (a ^ 2 + 2 * a * b * ∫ (x_1 : Fin 6 → Space), φ x_1 * x x_1) + b ^ 2) (↑U) (𝓝 (a ^ 2 + 2 * a * b * 0 + b ^ 2))
    rw [mul_zero, add_zero] at N
    --> N : Tendsto … (↑U) (𝓝 (a ^ 2 + b ^ 2))
    have L := ((hc.const_mul a).add_const (b*ℓ φ)).pow 2
    --> L : Tendsto (fun x => (a * ℓ x + b * ℓ φ) ^ 2) (↑U) (𝓝 ((a * c + b * ℓ φ) ^ 2))
    have ev : ∀ᶠ ψ in U, S.IsState ψ ∧ ∃ r : ℝ, 0 < r ∧ r^2*(a^2+2*a*b*(∫ x, φ x * ψ x)+b^2) = 1 :=
      sU.and ((N.eventually_const_lt (lt_of_le_of_ne' (by positivity) z)).mono fun ψ h => ⟨(√_)⁻¹, inv_pos.2 (Real.sqrt_pos.2 h), by rw [inv_pow, Real.sq_sqrt h.le, inv_mul_cancel₀ h.ne']⟩)
    refine ⟨le_of_tendsto_of_tendsto L N (ev.mono fun ψ ⟨h, r, p, n⟩ => ?_), fun z hz => ?_⟩
    --> ψ : (Fin 6 → Space) → ℝ
    --> x✝ : S.IsState ψ ∧ ∃ r, 0 < r ∧ r ^ 2 * ((a ^ 2 + 2 * a * b * ∫ (x : Fin 6 → Space), φ x * ψ x) + b ^ 2) = 1
    --> h : S.IsState ψ;  r : ℝ;  p : 0 < r
    --> n : r ^ 2 * ((a ^ 2 + 2 * a * b * ∫ (x : Fin 6 → Space), φ x * ψ x) + b ^ 2) = 1
    --> ⊢ (fun x => (a * ℓ x + b * ℓ φ) ^ 2) ψ ≤ (fun x => (a ^ 2 + 2 * a * b * ∫ (x_1 : Fin 6 → Space), φ x_1 * x x_1) + b ^ 2) ψ
    · exact le_of_mul_le_mul_left (by linarith [(ex h (r*a) (r*b) (by linarith)).1]) (pow_pos p 2)
    --> z : ℕ;  hz : z < 3
    refine (le_of_tendsto_of_tendsto (N.const_mul (e z)) (((((hE.const_mul (a^2)).add (hF.const_mul (2*a*b))).add_const (b^2*S.energy φ)).add
      ((((hu.const_mul (a^2)).add (hv.const_mul (2*a*b))).add_const (b^2*∫ x, V x * (φ x * φ x))).const_mul (t z))).add (L.const_mul (l z))) (ev.mono fun ψ ⟨h, r, p, n⟩ => ?_)).trans_eq (by ring)
    --> ψ : (Fin 6 → Space) → ℝ
    --> x✝ : S.IsState ψ ∧ ∃ r, 0 < r ∧ r ^ 2 * ((a ^ 2 + 2 * a * b * ∫ (x : Fin 6 → Space), φ x * ψ x) + b ^ 2) = 1
    --> h : S.IsState ψ;  r : ℝ;  p : 0 < r
    --> n : r ^ 2 * ((a ^ 2 + 2 * a * b * ∫ (x : Fin 6 → Space), φ x * ψ x) + b ^ 2) = 1
    --> ⊢ (fun x => e z * ((a ^ 2 + 2 * a * b * ∫ (x_1 : Fin 6 → Space), φ x_1 * x x_1) + b ^ 2)) ψ ≤ (fun x => a ^ 2 * S.energy x + 2 * a * b * form S φ x + b ^ 2 * S.energy φ + t z * (((a ^ 2 * ∫ (x_1 : Config 6), V x_1 * (x x_1 * x x_1)) + 2 * a * b * ∫ (x_1 : Config 6), V x_1 * (φ x_1 * x x_1)) + …) + l z * (a * ℓ x + b * ℓ φ) ^ 2) ψ
    exact le_of_mul_le_mul_left (by linarith [(ex h (r*a) (r*b) (by linarith)).2 z hz, congrArg (e z * ·) n]) (pow_pos p 2)
  have A := alg _ _ _ _ _ _ (fun a b => (key a b).1) fun z hz a b => (key a b).2 z hz
  --> A : v ^ 2 ≤ X * (S.energy φ - S.groundEnergy)
  have W (d : ℝ) (h : v^2 < d) : S.groundWeight (V * φ) ∈ Set.Icc 0 d := by
    rw [Particles.groundWeight, groundValue_eq_liminf]
    --> ⊢ liminf (fun ψ => (∫ (x : Fin 6 → Space), (V * φ) x * ψ x) ^ 2) (nearGround S) ∈ Set.Icc 0 d
    refine liminf_mem (.of_forall fun _ => sq_nonneg _) ?_
    --> ⊢ ∃ᶠ (t : Config 6 → ℝ) in nearGround S, (∫ (x : Fin 6 → Space), (V * φ) x * t x) ^ 2 ≤ d
    simp only [Pi.mul_apply, mul_assoc]
    --> ⊢ ∃ᶠ (t : Config 6 → ℝ) in nearGround S, (∫ (x : Fin 6 → Space), V x * (φ x * t x)) ^ 2 ≤ d
    exact ((hv.pow 2).eventually_le_const h).frequently.filter_mono hU
  have p : 0 ≤ S.energy φ - S.groundEnergy + 0 := by linarith [SR.le_groundEnergy_iff_states.1 le_rfl φ hφ]
  exact ⟨div_nonneg (W _ (lt_add_one _)).1 p, div_le_of_le_mul₀ p hX (le_of_forall_gt_imp_ge_of_dense fun d h => (W d (by linarith)).2)⟩
end B
end
end

-- Module Main
def Main.Facts : Prop :=
  (((Numerics.«tt» (0 : ℕ)) = (0 : ℝ)) ∧ (((0 : ℝ) < (Numerics.«tt» (1 : ℕ))) ∧ (((Numerics.«tt» (2 : ℕ)) < (0 : ℝ)) ∧ (((0 : ℝ) < (Numerics.«gapL»)) ∧ (((0 : ℝ) < (Numerics.«GG»)) ∧ (((0 : ℝ) < Numerics.«LL») ∧ ((Numerics.«LL») ≤ Numerics.«gapL»))))))) ∧
  ((((((2 : ℝ) * (Numerics.«GG» + Numerics.«LL»)) * ((1 : ℝ) + (Numerics.«GG» / Numerics.«gapL»))) / (Numerics.«tau» ^ (2 : ℕ)))) < (3.324576 : ℝ)) ∧
  True
theorem Facts.Cell (h : _root_.Facts) : Cell.Facts :=
  ⟨h.1, h.2.1, h.2.2.1, trivial⟩
theorem Facts.Rad (h : _root_.Facts) : Rad.Facts :=
  ⟨h.2.2.2.1, trivial⟩
theorem Facts.One (h : _root_.Facts) : One.Facts := …  -- left out, as it's much like another proof
theorem Facts.Two (h : _root_.Facts) : Two.Facts := …  -- left out, as it's much like another proof
theorem Facts.Baz (h : _root_.Facts) : Baz.Facts :=
  ⟨h.2.2.2.2.2.2.2.2.2.2.2.2.2.2.1, h.2.2.2.2.2.2.2.2.2.2.2.2.2.2.2.1, trivial⟩
theorem Facts.Sos (h : _root_.Facts) : Sos.Facts := …  -- left out, as it's much like another proof
theorem Facts.Upper (h : _root_.Facts) : Upper.Facts :=
  ⟨h.2.2.2.2.2.2.2.2.2.2.2.2.2.2.2.2.2.2.2.2.1, h.2.2.2.2.2.2.2.2.2.2.2.2.2.2.2.2.2.2.2.2.2.1, trivial⟩
theorem Facts.Main (h : _root_.Facts) : Main.Facts := …  -- left out, as it's much like another proof
section
open Numerics
set_option maxHeartbeats 400000
namespace B
lemma alg1 {G L D T w v : ℝ} (hG : 0 < G) (hL : 0 < L) (hD : L ≤ D) (hT : 0 < T) (hw : D ≤ w)
    (h : ∀ x : ℝ, x^2 ≤ 1 → 2*T*x*v ≤ G*(1+x^2)+w*x^2+L) : v^2 ≤ (G+L)*(1+G/D)/T^2 * w := by
  have d := hL.trans_le hD
  --> d : 0 < D
  have k : (T*v)^2 ≤ (G+L)*(G+w) := by
    by_cases c : (T*v)^2 ≤ (G+L)^2
    --> c : (T * v) ^ 2 ≤ (G + L) ^ 2
    · exact c.trans (by rw [sq]; gcongr; /-> ⊢ L ≤ w -/ linarith)
    --> c : ¬(T * v) ^ 2 ≤ (G + L) ^ 2
    have n : v ≠ 0 := by rintro rfl; /-> h : ∀ (x : ℝ), x ^ 2 ≤ 1 → 2 * T * x * 0 ≤ G * (1 + x ^ 2) + w * x ^ 2 + L;  c : ¬(T * 0) ^ 2 ≤ (G + L) ^ 2  ⊢ False -/ exact c (by simp [sq_nonneg])
    have := h ((G+L)/(T*v)) (by rw [div_pow]; /-> ⊢ (G + L) ^ 2 / (T * v) ^ 2 ≤ 1 -/ exact div_le_one_of_le₀ (by linarith) (sq_nonneg _))
    --> this : 2 * T * ((G + L) / (T * v)) * v ≤ G * (1 + ((G + L) / (T * v)) ^ 2) + w * ((G + L) / (T * v)) ^ 2 + L
    have e (a : ℝ) : T*v*(a/(T*v)) = a := by field_simp
    have e := e (G+L)
    --> e : T * v * ((G + L) / (T * v)) = G + L
    generalize (G+L)/(T*v) = x at *
    --> x : ℝ;  this : 2 * T * x * v ≤ G * (1 + x ^ 2) + w * x ^ 2 + L;  e : T * v * x = G + L
    have := mul_le_mul_of_nonneg_left (show G+L ≤ (G+w)*x^2 by linarith) (sq_nonneg (T*v))
    --> this : (T * v) ^ 2 * (G + L) ≤ (T * v) ^ 2 * ((G + w) * x ^ 2)
    rw [show (T*v)^2*((G+w)*x^2) = (G+w)*(T*v*x)^2 by ring, e] at this
    --> this : (T * v) ^ 2 * (G + L) ≤ (G + w) * (G + L) ^ 2
    exact le_of_mul_le_mul_left (by linarith) (add_pos hG hL)
  field_simp
  --> ⊢ v ^ 2 * D * T ^ 2 ≤ (G + L) * (D + G) * w
  linarith [mul_le_mul_of_nonneg_left k d.le, mul_le_mul_of_nonneg_left hw (show 0 ≤ (G+L)*G by positivity)]
lemma final (C : Cell.Facts) (R : Rad.Facts) (O : One.Facts) (T : Two.Facts) (B : Baz.Facts) (H : Sos.Facts) (U : Upper.Facts) (M : Main.Facts) :
    0 ≤ S.sumOverStates probe 0 ∧ S.sumOverStates probe 0 ≤ (GG+LL)*(1+GG/gapL)/tau^2 := by
  obtain ⟨t0, t1, t2, hD, hG, hL, hLD⟩ := M.1
  --> t0 : tt 0 = 0;  t1 : 0 < tt 1;  t2 : tt 2 < 0;  hD : 0 < gapL;  hG : 0 < GG;  hL : 0 < LL
  --> hLD : LL ≤ gapL
  obtain ⟨ℓ, lin, h⟩ := low C R O T B H
  --> ℓ : (QM.Config 6 → ℝ) → ℝ
  --> lin : ∀ (a b : ℝ) (φ ψ : QM.Config 6 → ℝ), QM.Rapid φ → QM.Rapid ψ → (ℓ fun x => a * φ x + b * ψ x) = a * ℓ φ + b * ℓ ψ
  --> h : ∀ (ψ : (Fin 6 → Space) → ℝ), S.IsState ψ → ℓ ψ ^ 2 ≤ 1 ∧ ∀ z < 3, elow z ≤ S.energy ψ + tt z * mean probe ψ + lam z * ℓ ψ ^ 2
  refine resp SR probe_slow probe_b ℓ elow tt lam (by positivity) lin h fun w u v y c s n k => ?_
  --> w u v y c s : ℝ;  n : ∀ (a b : ℝ), (a * c + b * s) ^ 2 ≤ a ^ 2 + b ^ 2
  --> k : ∀ z < 3, ∀ (a b : ℝ), elow z * (a ^ 2 + b ^ 2) ≤ S.groundEnergy * (a ^ 2 + b ^ 2) + w * b ^ 2 + tt z * (a ^ 2 * u + 2 * a * b * v + b ^ 2 * y) + lam z * (a * c + b * s) ^ 2
  --> ⊢ v ^ 2 ≤ (GG + LL) * (1 + GG / gapL) / tau ^ 2 * w
  have E := (upper U).le
  --> E : S.groundEnergy ≤ uE
  clear h lin
  have d : 0 < tt 1 - tt 2 := by linarith
  have a : 0 < wA := div_pos (by linarith) d
  have b : 0 < wB := div_pos t1 d
  have e1 : wA + wB = 1 := by unfold wA wB; field_simp; /-> ⊢ -tt 2 + tt 1 = tt 1 - tt 2 -/ ring
  have e2 : wA * tt 1 + wB * tt 2 = 0 := by unfold wA wB; /-> ⊢ -tt 2 / (tt 1 - tt 2) * tt 1 + tt 1 / (tt 1 - tt 2) * tt 2 = 0 -/ ring
  have cs : c^2+s^2 ≤ 1 := by have := n c s; by_contra! p; /-> this : (c * c + s * s) ^ 2 ≤ c ^ 2 + s ^ 2;  p : 1 < c ^ 2 + s ^ 2  ⊢ False -/ nlinarith
  refine alg1 hG hL hLD (by unfold tau; positivity) ?_ fun x hx => ?_
  --> ⊢ gapL ≤ w
  · by_cases z : c = 0 ∧ s = 0
    --> z : c = 0 ∧ s = 0
    · have := k 0 (by omega) 0 1; simp [z.2, t0] at this; unfold gapL; /-> this : elow 0 ≤ S.groundEnergy + w  ⊢ elow 0 - uE ≤ w -/ linarith
    --> z : ¬(c = 0 ∧ s = 0)
    have p : 0 < s^2+c^2 := by rcases not_and_or.1 z with h | h <;> positivity
    have q := k 0 (by omega) s (-c); rw [t0] at q
    --> q : elow 0 * (s ^ 2 + (-c) ^ 2) ≤ S.groundEnergy * (s ^ 2 + (-c) ^ 2) + w * (-c) ^ 2 + 0 * (s ^ 2 * u + 2 * s * -c * v + (-c) ^ 2 * y) + lam 0 * (s * c + -c * s) ^ 2
    have r : gapL * (s^2+c^2) ≤ w * c^2 := by unfold gapL; /-> ⊢ (elow 0 - uE) * (s ^ 2 + c ^ 2) ≤ w * c ^ 2 -/ linarith [mul_le_mul_of_nonneg_right E p.le]
    by_contra! m
    --> m : w < gapL  ⊢ False
    by_cases c0 : c = 0
    --> c0 : c = 0
    · subst c0; /-> n : ∀ (a b : ℝ), (a * 0 + b * s) ^ 2 ≤ a ^ 2 + b ^ 2;  k : ∀ z < 3, ∀ (a b : ℝ), elow z * (a ^ 2 + b ^ 2) ≤ … + lam z * (a * 0 + b * s) ^ 2;  cs : 0 ^ 2 + s ^ 2 ≤ 1;  z : ¬(0 = 0 ∧ s = 0);  p : 0 < s ^ 2 + 0 ^ 2;  q : elow 0 * (s ^ 2 + (-0) ^ 2) ≤ S.groundEnergy * (s ^ 2 + (-0) ^ 2) + w * (-0) ^ 2 + 0 * (s ^ 2 * u + 2 * s * -0 * v + (-0) ^ 2 * y) + lam 0 * (s * 0 + -0 * s) ^ 2;  r : gapL * (s ^ 2 + 0 ^ 2) ≤ w * 0 ^ 2 -/ linarith [mul_pos hD p]
    --> c0 : ¬c = 0
    linarith [mul_lt_mul_of_pos_right m (show 0 < c^2 by positivity), mul_nonneg hD.le (sq_nonneg s)]
  --> x : ℝ;  hx : x ^ 2 ≤ 1  ⊢ 2 * tau * x * v ≤ GG * (1 + x ^ 2) + w * x ^ 2 + LL
  have p := mul_le_mul_of_nonneg_left (k 1 (by omega) 1 (-x)) a.le
  --> p : wA * (elow 1 * (1 ^ 2 + (-x) ^ 2)) ≤ wA * (S.groundEnergy * (1 ^ 2 + (-x) ^ 2) + w * (-x) ^ 2 + tt 1 * (1 ^ 2 * u + 2 * 1 * -x * v + (-x) ^ 2 * y) + lam 1 * (1 * c + -x * s) ^ 2)
  have q := mul_le_mul_of_nonneg_left (k 2 (by omega) 1 x) b.le
  --> q : wB * (elow 2 * (1 ^ 2 + x ^ 2)) ≤ wB * (S.groundEnergy * (1 ^ 2 + x ^ 2) + w * x ^ 2 + tt 2 * (1 ^ 2 * u + 2 * 1 * x * v + x ^ 2 * y) + lam 2 * (1 * c + x * s) ^ 2)
  have l1 : 2 * (wA * lam 1) ≤ LL := mul_le_mul_of_nonneg_left (le_max_left ..) zero_le_two
  have l2 : 2 * (wB * lam 2) ≤ LL := mul_le_mul_of_nonneg_left (le_max_right ..) zero_le_two
  have l1 := mul_le_mul_of_nonneg_right l1 (sq_nonneg (c-x*s))
  --> l1 : 2 * (wA * lam 1) * (c - x * s) ^ 2 ≤ LL * (c - x * s) ^ 2
  have l2 := mul_le_mul_of_nonneg_right l2 (sq_nonneg (c+x*s))
  --> l2 : 2 * (wB * lam 2) * (c + x * s) ^ 2 ≤ LL * (c + x * s) ^ 2
  have l3 := mul_le_mul_of_nonneg_left (show c^2+x^2*s^2 ≤ 1 by linarith [mul_le_mul_of_nonneg_right hx (sq_nonneg s)]) hL.le
  --> l3 : LL * (c ^ 2 + x ^ 2 * s ^ 2) ≤ LL * 1
  have l4 := mul_le_mul_of_nonneg_right E (show 0 ≤ 1+x^2 by positivity)
  --> l4 : S.groundEnergy * (1 + x ^ 2) ≤ uE * (1 + x ^ 2)
  unfold GG tau
  --> ⊢ 2 * (2 * wA * tt 1) * x * v ≤ (uE - wA * elow 1 - wB * elow 2) * (1 + x ^ 2) + w * x ^ 2 + LL
  linear_combination p + q + l1/2 + l2/2 + l3 + l4 + (S.groundEnergy*(1+x^2)+w*x^2)*e1 + (u+2*x*v+x^2*y)*e2
end B
theorem main : Facts → Claim (0) ∧ ¬Claim (3.324576) := fun h => by
  --> ⊢ Claim 0 ∧ ¬Claim 3.324576
  obtain ⟨a, b⟩ := B.final h.Cell h.Rad h.One h.Two h.Baz h.Sos h.Upper h.Main
  --> a : 0 ≤ B.S.sumOverStates probe 0
  --> b : B.S.sumOverStates probe 0 ≤ (GG + LL) * (1 + GG / gapL) / tau ^ 2
  have c := h.Main.2.1
  --> c : 2 * (GG + LL) * (1 + GG / gapL) / tau ^ 2 < 3.324576
  rw [mul_assoc 2, mul_div_assoc 2] at c
  --> c : 2 * ((GG + LL) * (1 + GG / gapL) / tau ^ 2) < 3.324576
  unfold Claim quantity
  --> ⊢ 0 ≤ 2 * (molecule 6 3 nuclei).sumOverStates probe 0 ∧ ¬3.324576 ≤ 2 * (molecule 6 3 nuclei).sumOverStates probe 0
  exact ⟨by linarith, by linarith⟩
end
```
